# Li₂BH₂⁺: transition moment: bounds proved in Lean

## Problem

I want rigorous lower and upper bounds on the strength of a dipole transition in the cluster Li₂BH₂⁺. I mean |⟨φ|P|ψ⟩|² in atomic units, summed over the three components of the electrons' total momentum P. Here ψ is the lowest state with the symmetry ¹Σ⁺ (total spin 0, orbital angular momentum 0 about the axis, even under reflection in a plane that contains the axis), and φ is the lowest with the symmetry ¹Π (total spin 0, orbital angular momentum ±1 about the axis), at the same spin projection. The value is the same for every member of the degenerate level, and isn't summed over them. The Hamiltonian is the nonrelativistic Coulomb one, with fixed point nuclei, and the energy includes their repulsion. The Lean file below gives their positions in bohr.

## Result

The exact value is between 0 and 13.37693454.

## The claim in Lean 4

```lean
import Mathlib

open MeasureTheory

abbrev Space := EuclideanSpace ℝ (Fin 3)

/-- `N` quantum particles: their masses, their potential energy, and a condition on their wave function. -/
structure Particles (N : ℕ) where
  mass : Fin N → ℝ
  potential : (Fin N → Space) → ℝ
  Allowed : ((Fin N → Space) → ℝ) → Prop

def Particles.IsState {N : ℕ} (S : Particles N) (ψ : (Fin N → Space) → ℝ) : Prop :=
  ContDiff ℝ (⊤ : ℕ∞) ψ ∧ HasCompactSupport ψ ∧ S.Allowed ψ ∧ ∫ x, ψ x ^ 2 = 1

noncomputable def kinetic {N : ℕ} (mass : Fin N → ℝ) (ψ : (Fin N → Space) → ℝ)
    (x : Fin N → Space) : ℝ :=
  ∑ i, ∑ k, fderiv ℝ ψ x (Pi.single i (EuclideanSpace.single k 1)) ^ 2 / (2 * mass i)

noncomputable def Particles.energy {N : ℕ} (S : Particles N) (ψ : (Fin N → Space) → ℝ) : ℝ :=
  ∫ x, (kinetic S.mass ψ x + S.potential x * ψ x ^ 2)

noncomputable def Particles.groundEnergy {N : ℕ} (S : Particles N) : ℝ :=
  sInf (S.energy '' {ψ | S.IsState ψ})

/-- The Pauli principle for electrons, of which the first `up` have spin up and the rest spin down. -/
def Pauli {N : ℕ} (up : ℕ) (ψ : (Fin N → Space) → ℝ) : Prop :=
  ∀ i j : Fin N, i ≠ j → (i.val < up ↔ j.val < up) → ∀ x, ψ (x ∘ Equiv.swap i j) = -ψ x

/-- The Coulomb energy of electrons at `x`, among nuclei given as (charge, position). -/
noncomputable def coulomb {N : ℕ} (nuclei : List (ℝ × Space)) (x : Fin N → Space) : ℝ :=
  ∑ i, ((∑ j ∈ Finset.Iio i, 1 / ‖x i - x j‖) - (nuclei.map fun n => n.1 / ‖x i - n.2‖).sum)

/-- The Coulomb repulsion of the nuclei, with each pair counted once. -/
noncomputable def nuclearRepulsion : List (ℝ × Space) → ℝ
  | [] => 0
  | n :: rest => (rest.map fun m => n.1 * m.1 / ‖n.2 - m.2‖).sum + nuclearRepulsion rest

/-- `N` electrons, `up` of them with spin up, among fixed nuclei. -/
noncomputable def molecule (N up : ℕ) (nuclei : List (ℝ × Space)) : Particles N where
  mass _ := 1
  potential x := coulomb nuclei x + nuclearRepulsion nuclei
  Allowed := Pauli up

/-- The same particles, with a further condition on their wave function. -/
def Particles.restrict {N : ℕ} (S : Particles N) (P : ((Fin N → Space) → ℝ) → Prop) : Particles N :=
  { S with Allowed := fun ψ => S.Allowed ψ ∧ P ψ }

/-- The same particles, with `V` added to their potential energy. -/
def Particles.perturb {N : ℕ} (S : Particles N) (V : (Fin N → Space) → ℝ) : Particles N :=
  { S with potential := fun x => S.potential x + V x }

/-- The energy levels, by the min-max principle. They are counted from 0, with multiplicity. -/
noncomputable def Particles.level {N : ℕ} (S : Particles N) (k : ℕ) : ℝ :=
  sInf {E | ∃ ψ : Fin (k + 1) → (Fin N → Space) → ℝ, ∀ c : Fin (k + 1) → ℝ, ∑ a, c a ^ 2 = 1 →
    S.IsState (∑ a, c a • ψ a) ∧ S.energy (∑ a, c a • ψ a) ≤ E}

noncomputable def mean {N : ℕ} (f ψ : (Fin N → Space) → ℝ) : ℝ :=
  ∫ x, f x * ψ x ^ 2

/-- The value of `A` in the ground state, or its least value if there are several: the lower limit of
`A ψ` as the energy of `ψ` tends to the lowest. -/
noncomputable def Particles.groundValue {N : ℕ} (S : Particles N) (A : ((Fin N → Space) → ℝ) → ℝ) : ℝ :=
  sSup {a | ∃ ε > 0, ∀ ψ, S.IsState ψ → S.energy ψ ≤ S.groundEnergy + ε → a ≤ A ψ}

/-- Fock's condition that the spin can't be raised. With `Pauli up`, it makes the total spin exactly `up - N / 2`. -/
def PureSpin {N : ℕ} (up : ℕ) (ψ : (Fin N → Space) → ℝ) : Prop :=
  ∀ j : Fin N, up ≤ j.val → ∀ x, ψ x = ∑ i : Fin N with i.val < up, ψ (x ∘ Equiv.swap i j)

/-- Applying `g` to all the positions at once multiplies `ψ` by `s`. -/
def HasSign {N : ℕ} (g : Space → Space) (s : ℝ) (ψ : (Fin N → Space) → ℝ) : Prop :=
  ∀ x, ψ (g ∘ x) = s * ψ x

noncomputable def rotateAboutZ (θ : ℝ) (r : Space) : Space :=
  !₂[Real.cos θ * r 0 - Real.sin θ * r 1, Real.sin θ * r 0 + Real.cos θ * r 1, r 2]

/-- `ψ` combines only the total orbital angular momenta `m` and `-m` about the z axis. -/
def HasAxialMomentum {N : ℕ} (m : ℕ) (ψ : (Fin N → Space) → ℝ) : Prop :=
  ∀ θ x, ψ (rotateAboutZ θ ∘ x) + ψ (rotateAboutZ (-θ) ∘ x) = 2 * Real.cos (m * θ) * ψ x

/-- The value of `A` between the lowest states of `S` and `T`: the lower limit of `A ψ φ` as the
energies of `ψ` and `φ` tend to the lowest. -/
noncomputable def transitionValue {N M : ℕ} (S : Particles N) (T : Particles M)
    (A : ((Fin N → Space) → ℝ) → ((Fin M → Space) → ℝ) → ℝ) : ℝ :=
  sSup {a | ∃ ε > 0, ∀ ψ φ, S.IsState ψ → T.IsState φ →
    S.energy ψ ≤ S.groundEnergy + ε → T.energy φ ≤ T.groundEnergy + ε → a ≤ A ψ φ}

noncomputable def nuclei : List (ℝ × Space) :=
  [(5, !₂[0, 0, 3.889]), (3, !₂[0, 0, -0.53]), (3, !₂[0, 0, -6.776]),
   (1, !₂[0, 0, -3.699]), (1, !₂[0, 0, 6.17])]

noncomputable def before : Particles 12 :=
  (molecule 12 6 nuclei).restrict fun ψ =>
    PureSpin 6 ψ ∧
    HasAxialMomentum 0 ψ ∧
    HasSign (fun r => !₂[r 0, -r 1, r 2]) 1 ψ

noncomputable def after : Particles 12 :=
  (molecule 12 6 nuclei).restrict fun ψ =>
    PureSpin 6 ψ ∧
    HasAxialMomentum 1 ψ

noncomputable def quantity : ℝ :=
  transitionValue before after fun ψ φ =>
    ∑ k, (∫ x, φ x * fderiv ℝ ψ x fun _ => EuclideanSpace.single k 1) ^ 2

def Claim (bound : ℝ) : Prop :=
  bound ≤ quantity
```

## Numerical facts

These assertions were checked in ball arithmetic. The proof assumes them, as the proposition `Facts` about exact real numbers, with their definitions in the namespace `Numerics`. A body of `...` stands for an array in the certificate.

```python
# Left out here: 87 repetitive lines, which define qm_gauss_derivative, qm_gauss_coefficient, qm_boys_down, qm_hermite_coulomb, qm_expansion, qm_product, qm_overlap, qm_slopes, qm_triple, qm_cell, qm_below_gaussian, qm_below_shell and more.

def lav(e: Nat) -> Real: ...
def ei(s: Nat) -> Nat: ...
def ez(s: Nat) -> Real: ...
def sh(p: Nat) -> Nat: ...
def pI(p: Nat) -> Nat: ...
def pJ(p: Nat) -> Nat: ...
def pK(p: Nat) -> Nat: ...
def NS() -> Nat: ...
def Rz(a: Nat) -> Real:
    return 3.889 if a == 0 else -0.53 if a == 1 else -6.776 if a == 2 else -3.699 if a == 3 else 6.17
def Zn(a: Nat) -> Real:
    return real(5) if a == 0 else real(3) if a < 3 else real(1)
@table(NS())
def ea(s: Nat) -> Real:
    return exp(lav(ei(s)))
@table(NS(), NS())
def sp(s: Nat, t: Nat) -> Real:
    return ea(s) + ea(t)
@table(NS(), NS())
def sP(s: Nat, t: Nat) -> Real:
    return (ea(s) * ez(s) + ea(t) * ez(t)) / (ea(s) + ea(t))
@table(NS(), NS())
def sK(s: Nat, t: Nat) -> Real:
    return exp(-(ea(s) * ea(t) / (ea(s) + ea(t))) * (ez(s) - ez(t)) ** 2)
def mgo(n: Nat, k: Nat, h: Real, D: Real, a: Real, b: Real) -> Real:
    return b if n == 0 else mgo(n - 1, k + 1, h, D, b, D * b + k * h * a)
def mm(n: Nat, h: Real, D: Real) -> Real:
    return 1 if n == 0 else mgo(n - 1, 1, h, D, 1, D)
@table(30)
def dz(n: Nat) -> Real:
    return mm(n, 1, 0)
@table(14, 14)
def bino(n: Nat, k: Nat) -> Real:
    return choose(n, k)
def p32(x: Real) -> Real:
    return x * sqrt(x)
pic = p32(2 * pi)
hlf = 1 / 2
def mom1(p: Real, P: Real, c: Real, C: Real, u: Nat, v: Nat) -> Real:
    w = 1 / (p + c)
    d = C - P
    D = c * w * d
    h = w * hlf
    return exp(-(p * D * d)) * (h ** (u + 1) * sqrt(h)) * mm(v, h, D)
def kc(j: Nat) -> Real: ...
def ka(j: Nat) -> Real: ...
def KN() -> Nat: ...
@table(110 + 70, 110 + 70, 5, 5)
def he(s: Nat, t: Nat, i: Nat, k: Nat) -> Real:
    return qm_expansion(i, 0, k, 1 / (2 * sp(s, t)), 0, 0)
def pw(x: Real, n: Nat) -> Real:
    return x ** n
@table(20)
def sg(n: Nat) -> Real:
    return (-1) ** n
@table(20, 20, 20, 20)
def KA(a: Nat, b: Nat, c: Nat, d: Nat) -> Real:
    p = exp(lav(a)) + exp(lav(b))
    q = exp(lav(c)) + exp(lav(d))
    return p * q / (p + q)
@table(20, 20, 20, 20, KN())
def KE(a: Nat, b: Nat, c: Nat, d: Nat, j: Nat) -> Real:
    return kc(j) * p32(1 / (KA(a, b, c, d) + abs(ka(j))))
@table(20, 20, 20, 20, KN())
def KB(a: Nat, b: Nat, c: Nat, d: Nat, j: Nat) -> Real:
    return KA(a, b, c, d) * abs(ka(j)) * (1 / (KA(a, b, c, d) + abs(ka(j))))
@table(10)
def KF(n: Nat) -> Real:
    return p32(pi) * pw(-2, n)
def eri(kd: Nat, a: Nat, b: Nat, c: Nat, d: Nat) -> Real:
    p = sp(sh(a), sh(b))
    q = sp(sh(c), sh(d))
    al = p * q / (p + q)
    D = pw(sP(sh(a), sh(b)) - sP(sh(c), sh(d)), 2)
    def be(j: Nat) -> Real:
        return KB(ei(sh(a)), ei(sh(b)), ei(sh(c)), ei(sh(d)), j)
    @table(KN() if kd == 0 else 0)
    def E(j: Nat) -> Real:
        return KE(ei(sh(a)), ei(sh(b)), ei(sh(c)), ei(sh(d)), j) * exp(-be(j) * D)
    @table((pI(a) + pI(b) + pI(c) + pI(d) + pJ(a) + pJ(b) + pJ(c) + pJ(d)) // 2 + 1)
    def F(n: Nat) -> Real:
        return KF(n) * sum(E(j) * pw(be(j), n) for j in range(KN())) if kd == 0 else 2 * pi / al * (pw(-2 * al, n) * boys(n, al * D))
    return sK(sh(a), sh(b)) * sK(sh(c), sh(d)) * p32(pi / (p + q)) * sum(he(sh(a), sh(b), pI(a) + pI(b), t) * sum(he(sh(a), sh(b), pJ(a) + pJ(b), u) * sum(he(sh(c), sh(d), pI(c) + pI(d), v) * sum(he(sh(c), sh(d), pJ(c) + pJ(d), x) * (sg(v + x) * (dz(t + v) * dz(u + x) * F((t + v) // 2 + (u + x) // 2))) for x in range(pJ(c) + pJ(d) + 1)) for v in range(pI(c) + pI(d) + 1)) for u in range(pJ(a) + pJ(b) + 1)) for t in range(pI(a) + pI(b) + 1))
def cls(a: Nat, b: Nat, c: Nat) -> Nat:
    return (pI(a) + pI(b) + pI(c)) % 2 + 2 * ((pJ(a) + pJ(b) + pJ(c)) % 2)
def ppar(a: Nat) -> Nat:
    return pI(a) % 2 + 2 * (pJ(a) % 2)
def eriz(kd: Nat, a: Nat, b: Nat, c: Nat, d: Nat) -> Real:
    return eri(kd, a, b, c, d) if ppar(d) == cls(a, b, c) else 0
def pa(k: Nat) -> Nat: ...
def pb(k: Nat) -> Nat: ...
def pk(a: Nat, b: Nat) -> Nat: ...
assert all((pa(pk(a, b)) == a and pb(pk(a, b)) == b) or (pa(pk(a, b)) == b and pb(pk(a, b)) == a) for a in range(162) for b in range(162))

def ulo(r: Nat) -> Nat: ...
def un(r: Nat) -> Nat: ...
def uat(j: Nat) -> Nat: ...
def uc(j: Nat) -> Real: ...
def ul(j: Nat) -> Real: ...
def tt(r: Nat) -> Real: ...
def kk(r: Nat) -> Real: ...
def cc(r: Nat) -> Real: ...
@table(un(5))
def ua(j: Nat) -> Real:
    return exp(ul(j))
@table(un(5))
def uz(j: Nat) -> Real:
    return Rz(uat(j))
@table(un(5), un(5))
def u2c(j: Nat, k: Nat) -> Real:
    return (real(1) if j == k else real(2)) * uc(j) * uc(k) * exp(-(ua(j) * ua(k) / (ua(j) + ua(k))) * (uz(j) - uz(k)) ** 2)
@table(un(5), un(5))
def u2a(j: Nat, k: Nat) -> Real:
    return ua(j) + ua(k)
@table(un(5), un(5))
def u2z(j: Nat, k: Nat) -> Real:
    return (ua(j) * uz(j) + ua(k) * uz(k)) / (ua(j) + ua(k))
def mom(r: Nat, q: Nat, s: Nat, t: Nat, u: Nat, v: Nat) -> Real:
    p = sp(s, t)
    P = sP(s, t)
    o = ulo(r)
    return pic * (mom1(p, P, 0, 0, u, v) if q == 0 else sum(uc(o + j) * mom1(p, P, ua(o + j), uz(o + j), u, v) for j in range(un(r))) if q == 1 else sum(u2c(o + j, o + k) * mom1(p, P, u2a(o + j, o + k), u2z(o + j, o + k), u, v) for j in range(un(r)) for k in range(j + 1)))
def NM() -> Nat: ...
def mkey(k: Nat, i: Nat) -> Nat: ...
def mptr(r: Nat, q: Nat, s: Nat, t: Nat) -> Nat: ...
def mwid(s: Nat, t: Nat, q: Nat) -> Nat: ...
@table(NM())
def momT(k: Nat) -> Real:
    return mom(mkey(k, 0), mkey(k, 1), mkey(k, 2), mkey(k, 3), mkey(k, 4), mkey(k, 5))
def momG(r: Nat, q: Nat, s: Nat, t: Nat, u: Nat, v: Nat) -> Real:
    k = mptr(r, q, s, t) + u * (mwid(s, t, q) + 1 - u) + v
    return momT(k) if mkey(k, 0) == r and mkey(k, 1) == q and mkey(k, 2) == s and mkey(k, 3) == t and mkey(k, 4) == u and mkey(k, 5) == v else mom(r, q, s, t, u, v)
@table(NS(), NS(), 7)
def dpw(s: Nat, t: Nat, n: Nat) -> Real:
    return (sP(s, t) - ez(s)) ** n
def ipot(r: Nat, q: Nat, s: Nat, t: Nat, I: Nat, J: Nat, k: Nat, l: Nat) -> Real:
    return 0 if I % 2 == 1 or J % 2 == 1 else sK(s, t) * dz(I) * dz(J) * sum(bino(k, a) * dpw(s, t, k - a) * sum(bino(l, b) * dpw(t, s, l - b) * momG(r, q, min(s, t), max(s, t), I // 2 + J // 2, a + b) for b in range(l + 1)) for a in range(k + 1))
def S0() -> Nat: ...
def mdh(k: Nat) -> Real: ...
def mdl(k: Nat) -> Real: ...
def mdp(s: Nat, t: Nat) -> Nat: ...
def md(s: Nat, t: Nat, u: Nat, v: Nat) -> Real:
    k = mdp(s, t) + u * (mwid(s, t, 2) + 1 - u) + v
    return mdh(k) + mdl(k)
def mtol(s: Nat, t: Nat) -> Real: ...
def mchk(s: Nat, t: Nat) -> Real:
    p = sp(s, t)
    P = sP(s, t)
    L = mwid(s, t, 2)
    o = ulo(5)
    @table(un(5), un(5))
    def w(j: Nat, k: Nat) -> Real:
        return 1 / (p + u2a(o + j, o + k)) if k < j + 1 else 0
    @table(un(5), un(5))
    def D(j: Nat, k: Nat) -> Real:
        return u2a(o + j, o + k) * w(j, k) * (u2z(o + j, o + k) - P) if k < j + 1 else 0
    @table(un(5), un(5))
    def h(j: Nat, k: Nat) -> Real:
        return w(j, k) * hlf if k < j + 1 else 0
    @table(un(5), un(5))
    def E(j: Nat, k: Nat) -> Real:
        return u2c(o + j, o + k) * exp(p * D(j, k) * (P - u2z(o + j, o + k))) * sqrt(h(j, k)) if k < j + 1 else 0
    @table((L + 1) // 2, un(5), un(5))
    def A(u: Nat, j: Nat, k: Nat) -> Real:
        return E(j, k) * pw(h(j, k), u + 1) if k < j + 1 else 0
    @table(L, un(5), un(5))
    def B(v: Nat, j: Nat, k: Nat) -> Real:
        return mm(v, h(j, k), D(j, k)) if k < j + 1 else 0
    return sum(abs(md(s, t, u, v) - pic * sum(A(u, j, k) * B(v, j, k) for j in range(un(5)) for k in range(j + 1))) for u in range(L) for v in range(L - 2 * u))
def momA(r: Nat, s: Nat, t: Nat, u: Nat, v: Nat) -> Real:
    return md(s, t, u, v) if r == 5 and S0() <= s and t < NS() and v < mwid(s, t, 2) - 2 * u else momG(r, 2, s, t, u, v)
def ipA(r: Nat, s: Nat, t: Nat, I: Nat, J: Nat, k: Nat, l: Nat) -> Real:
    return 0 if I % 2 == 1 or J % 2 == 1 else sK(s, t) * dz(I) * dz(J) * sum(bino(k, a) * dpw(s, t, k - a) * sum(bino(l, b) * dpw(t, s, l - b) * momA(r, min(s, t), max(s, t), I // 2 + J // 2, a + b) for b in range(l + 1)) for a in range(k + 1))
def ipE(s: Nat, t: Nat, I: Nat, J: Nat, k: Nat, l: Nat) -> Real:
    return abs(sK(s, t) * dz(I) * dz(J)) * sum(abs(bino(k, a) * dpw(s, t, k - a)) * sum(abs(bino(l, b) * dpw(t, s, l - b)) * abs(mtol(min(s, t), max(s, t))) for b in range(l + 1)) for a in range(k + 1))
def NP() -> Nat: ...
def prun(p: Nat) -> Nat: ...
def dn(n: Nat) -> Real:
    return n * (real(n) - 1)
def lcf(r: Nat, p: Nat, w: Nat) -> Real:
    a = ea(sh(p))
    return tt(r) * a * (2 * (pI(p) + pJ(p) + pK(p)) + 3) + kk(r) if w == 0 else -2 * tt(r) * a * a if w < 4 else -tt(r) / 2 * dn(pI(p) if w == 4 else pJ(p) if w == 5 else pK(p))
@table(NP(), 7)
def lc(p: Nat, w: Nat) -> Real:
    return lcf(prun(p), p, w)
def lI(p: Nat, w: Nat) -> Nat:
    return pI(p) + 2 if w == 1 else pI(p) - 2 if w == 4 else pI(p)
def lJ(p: Nat, w: Nat) -> Nat:
    return pJ(p) + 2 if w == 2 else pJ(p) - 2 if w == 5 else pJ(p)
def lK(p: Nat, w: Nat) -> Nat:
    return pK(p) + 2 if w == 3 else pK(p) - 2 if w == 6 else pK(p)
def lip(p: Nat, q: Nat, t: Nat, i: Nat, j: Nat, k: Nat) -> Real:
    return sum(0 if w > 3 and (pI(p) if w == 4 else pJ(p) if w == 5 else pK(p)) < 2 else lc(p, w) * ipot(prun(p), q, sh(p), t, lI(p, w) + i, lJ(p, w) + j, lK(p, w), k) for w in range(7)) + (ipot(prun(p), 1, sh(p), t, pI(p) + i, pJ(p) + j, pK(p), k) if q == 0 else ipA(prun(p), sh(p), t, pI(p) + i, pJ(p) + j, pK(p), k))
def XX(w: Nat, p: Nat, q: Nat) -> Real:
    return ipot(prun(p), 0, sh(p), sh(q), pI(p) + pI(q), pJ(p) + pJ(q), pK(p), pK(q)) if w == 0 else lip(p, 0, sh(q), pI(q), pJ(q), pK(q)) if w == 1 else sum(0 if v > 3 and (pI(q) if v == 4 else pJ(q) if v == 5 else pK(q)) < 2 else lc(q, v) * lip(p, 0, sh(q), lI(q, v), lJ(q, v), lK(q, v)) for v in range(7)) + lip(p, 1, sh(q), pI(q), pJ(q), pK(q))
def B0() -> Nat: ...
def xo(p: Nat) -> Nat: ...
@table(2, B0(), 787)
def XA(w: Nat, p: Nat, k: Nat) -> Real:
    return XX(w + 1, p, xo(p) + k) if prun(p) < 5 and prun(xo(p) + k) == prun(p) else 0
@table(2, NP() - B0(), NP())
def XB(w: Nat, p: Nat, q: Nat) -> Real:
    return XX(w + 1, B0() + p, q) if w == 0 or B0() <= q else 0
def XG(w: Nat, p: Nat, q: Nat) -> Real:
    return XB(w - 1, p - B0(), q) if 0 < w and B0() <= p and (w == 1 or B0() <= q) else XA(w - 1, p, q - xo(p)) if 0 < w and xo(p) <= q and prun(p) < 5 and prun(q) == prun(p) else XX(w, p, q)
def NF() -> Nat: ...
def flen(i: Nat) -> Nat: ...
def fidx(i: Nat, t: Nat) -> Nat: ...
def fval(i: Nat, t: Nat) -> Real: ...
def yn(w: Nat, p: Nat, j: Nat) -> Nat: ...
def YY(w: Nat, j: Nat, p: Nat) -> Real:
    return sum(fval(j, t) * XG(w, p, fidx(j, t)) for t in range(flen(j)))
@table(3, NP(), NF())
def YT(w: Nat, p: Nat, j: Nat) -> Real:
    return YY(w, j, p) if yn(w, p, j) == 1 else 0
def bil(w: Nat, i: Nat, j: Nat) -> Real:
    return sum(fval(i, t) * (YT(w, fidx(i, t), j) if yn(w, fidx(i, t), j) == 1 else YY(w, j, fidx(i, t))) for t in range(flen(i)))
def bo(r: Nat) -> Nat: ...
def eo(r: Nat) -> Nat: ...
def fm(r: Nat) -> Nat: ...
def dd(p: Nat) -> Real: ...
@table(NF())
def fe(i: Nat) -> Real:
    return sum(abs(fval(i, t)) * dd(fidx(i, t)) for t in range(flen(i)))
def Nm0(r: Nat, i: Nat, j: Nat) -> Real:
    return bil(1, bo(r) + i, bo(r) + j) - 2 * bil(0, bo(r) + i, eo(r) + j) - (bil(2, bo(r) + i, bo(r) + j) - 2 * bil(1, bo(r) + i, eo(r) + j) + bil(0, eo(r) + i, eo(r) + j)) / cc(r)
def Nm(r: Nat, i: Nat, j: Nat) -> Real:
    return Nm0(r, i, j) - (fm(r) * (pw(fe(bo(r) + i), 2) / cc(r)) if i == j else 0)
assert all(0 < cc(r) and all(prun(fidx(bo(r) + i, t)) == r for i in range(fm(r)) for t in range(flen(bo(r) + i))) for r in range(6))
assert all(s < S0() or all(t < s or mchk(s, t) <= abs(mtol(s, t)) for t in range(NS())) for s in range(NS()))
assert all(fidx(i, t) < NP() for i in range(NF()) for t in range(flen(i))) and all(bo(r) + fm(r) <= NF() for r in range(6))
assert all(0 <= dd(p) and all(sh(p) < S0() or sh(q) < S0() or ipE(sh(p), sh(q), pI(p) + pI(q), pJ(p) + pJ(q), pK(p), pK(q)) <= dd(p) * dd(q) for q in range(NP())) for p in range(NP()))

def CN() -> Nat: ...
def cm(i: Nat) -> Real: ...
def fL(a: Nat, l: Nat, i: Nat) -> Real: ...
def fR(a: Nat, l: Nat, i: Nat) -> Real: ...
def nc(a: Nat, l: Nat) -> Nat: ...
def nd(a: Nat, l: Nat, k: Nat) -> Nat: ...
def nw(a: Nat, l: Nat, i: Nat) -> Nat: ...
def ut(j: Nat, r: Real) -> Real:
    return uc(j) * exp(-ua(j) * r ** 2)
@table(5, CN())
def vl(a: Nat, i: Nat) -> Real:
    return kk(a) - cc(a) + sum(min(ut(ulo(a) + j, cm(i)), ut(ulo(a) + j, cm(i + 1))) for j in range(un(a)))
def ricc(t: Real, l: Real, V: Real, a: Real, b: Real, f: Real, g: Real) -> Real:
    return t * l * (l + 1) / 2 + min(a * a * V, b * b * V) + (g * b - f * a) / (b - a) - 2 * max(abs(f), abs(g)) ** 2 / t
assert cm(0) == 0 and all(cm(i) < cm(i + 1) for i in range(CN()))
assert all(0 < tt(a) and nc(a, 5) == 0 and sum((2 * l + 1) * nc(a, l) for l in range(5)) == fm(a) and 0 <= kk(a) - cc(a) + sum(min(ut(ulo(a) + j, cm(CN())), 0) for j in range(un(a))) and all(uat(ulo(a) + j) == a for j in range(un(a))) for a in range(5))
assert all(fL(a, l, CN()) <= 0 and all(0 <= ricc(tt(a), l, vl(a, i), cm(i), cm(i + 1), fL(a, l, i), fR(a, l, i)) and (fR(a, l, i) <= fL(a, l, i + 1) or (nw(a, l, i) < nc(a, l) and nd(a, l, nw(a, l, i)) == i + 1)) for i in range(CN())) for a in range(5) for l in range(6))
assert all(psd(fm(a), lambda i, j: Nm(a, i, j) - (real(1) if i == j else real(0))) for a in range(5))

def Xd(i: Nat, k: Nat) -> Real: ...
def Fd(i: Nat, j: Nat) -> Real: ...
def dl(i: Nat, j: Nat) -> Real:
    return real(1) if i == j else real(0)
@table(fm(5), fm(5))
def NT(i: Nat, j: Nat) -> Real:
    return Nm(5, i, j)
@table(fm(5), fm(5))
def NX(j: Nat, k: Nat) -> Real:
    return sum(NT(k, l) * Xd(j, l) for l in range(fm(5)))
@table(fm(5), fm(5))
def SE(i: Nat, k: Nat) -> Real:
    return bil(0, bo(5) + i, k)
@table(fm(5), fm(5))
def DD(i: Nat, k: Nat) -> Real:
    return dl(i, k) - sum(Xd(i, l) * SE(l, k) for l in range(fm(5)))
def wc(j: Nat) -> Real: ...
def wa(j: Nat) -> Real: ...
def qq(a: Nat) -> Real: ...
def ep(a: Nat) -> Real: ...
def k0(a: Nat) -> Real: ...
def hm(i: Nat) -> Real: ...
def PH(a: Nat, r: Real, R: Real, k: Nat) -> Real:
    return qm_below_poles(ep(a) / 8, -Zn(a), 4, r, R, k) + sum(qm_below_gaussian(qq(a) * wc(j), abs(wa(j)), 4, r, R, k) for j in range(8)) + sum(qm_below_gaussian(-uc(ulo(a) + j), ua(ulo(a) + j), 4, r, R, k) for j in range(un(a)))
e1 = sum(k0(a) for a in range(5)) - kk(5)
assert eo(5) == 0 and 82 <= fm(5) and ulo(5) == 0 and ulo(0) == 0 and all(eo(a) + fm(a) <= fm(5) and (ulo(a + 1) if a < 4 else un(5)) == ulo(a) + un(a) for a in range(5))
assert sum(tt(a) for a in range(5)) <= tt(5) and sum(kk(a) for a in range(5)) + cc(5) <= kk(5) and sum(ep(a) for a in range(5)) + tt(5) <= 1
assert psd(fm(5), lambda i, j: 2 * Xd(i, j) + sum(Xd(i, k) * NX(j, k) for k in range(fm(5))) - sum(DD(i, eo(a) + k) * DD(j, eo(a) + k) for a in range(5) for k in range(fm(a))) - (Fd(i, j) if i < 82 and j < 82 else 0))
assert hm(0) == 0 and hm(24000) == 0 and all(0 < ep(a) and all(k0(a) <= PH(a, hm(i), hm(i + 1), 0) + sum(min(0, PH(a, hm(i), hm(i + 1), k + 1)) for k in range(4)) for i in range(24000)) for a in range(5))

def olL(p: Nat) -> Nat:
    return flen(p)
def oiL(p: Nat, t: Nat) -> Nat:
    return fidx(p, t)
def ovL(s: Nat, p: Nat, t: Nat) -> Real:
    return fval(p, t)
def orbL(c: Nat, r: Nat) -> Nat: ...
def oparL(p: Nat) -> Nat: ...
def olocL(p: Nat) -> Nat: ...
def clL(a: Nat, b: Nat, c: Nat) -> Nat:
    return (pI(a) + pI(b) + c) % 2 + 2 * ((pJ(a) + pJ(b) + c // 2) % 2)
def erL(k: Nat, l: Nat) -> Real:
    return eriz(0, 0 + pa(k), 0 + pb(k), 0 + pa(l), 0 + pb(l))
@table(6602, 13204)
def ETL(i: Nat, j: Nat) -> Real:
    return erL(i, j - 1) if i < j else erL(13202 - i, 13202 - j)
def EGL(k: Nat, l: Nat) -> Real:
    return ETL(k, l + 1) if k < 6602 or 13202 < l else ETL(13202 - k, 13202 - l)
def EHL(k: Nat, l: Nat) -> Real:
    return EGL(min(k, l), max(k, l))
@table(1, 13203, 162, 42)
def T1L(s: Nat, k: Nat, c: Nat, r: Nat) -> Real:
    p = orbL(cls(0 + pa(k), 0 + pb(k), 0 + c), r)
    return sum(ovL(s, p, t) * EHL(k, pk(c, oiL(p, t))) for t in range(olL(p))) if p < 82 else 0
@table(1, 13203, 3403)
def T2L(s: Nat, k: Nat, m: Nat) -> Real:
    return sum(ovL(s, pb(m), t) * T1L(s, k, oiL(pb(m), t), olocL(pa(m))) for t in range(olL(pb(m)))) if oparL(pa(m)) == clL(0 + pa(k), 0 + pb(k), oparL(pb(m))) else 0
@table(1, 3403, 162, 82)
def T3L(s: Nat, m: Nat, a: Nat, p: Nat) -> Real:
    return sum(ovL(s, p, t) * T2L(s, pk(a, oiL(p, t)), m) for t in range(olL(p)))
@table(1, 3403, 3403)
def T4L(s: Nat, m: Nat, k: Nat) -> Real:
    return sum(ovL(s, pb(k), t) * T3L(s, m, oiL(pb(k), t), pa(k)) for t in range(olL(pb(k))))
assert all(orbL(oparL(p), olocL(p)) == p and all(oiL(p, t) < 162 and ppar(0 + oiL(p, t)) == oparL(p) for t in range(olL(p))) for p in range(82))

def zrows() -> Nat: ...
def zB() -> Nat: ...
def zsz(b: Nat) -> Nat: ...
def zo(b: Nat) -> Nat: ...
def zlo(k: Nat) -> Real: ...
def zhi(k: Nat) -> Real: ...
def zdg(k: Nat) -> Real: ...
def zro(b: Nat) -> Nat: ...
def zb(r: Nat) -> Nat: ...
def zl(r: Nat) -> Nat: ...
def zn(k: Nat, P: Nat) -> Nat: ...
def zi(k: Nat, P: Nat, t: Nat) -> Nat: ...
def zc(k: Nat, P: Nat, t: Nat) -> Real: ...
def ZZ(b: Nat, i: Nat, j: Nat) -> Real:
    k = zo(b) + max(i, j) * (max(i, j) + 1) // 2 + min(i, j)
    return zlo(k) + zhi(k) + (zdg(zro(b) + i) if i == j else 0)
def ex(k: Nat, P: Nat, Q: Nat) -> Real:
    return sum(zc(k, P, s) * sum(zc(k, Q, t) * (ZZ(zb(zi(k, P, s)), zl(zi(k, P, s)), zl(zi(k, Q, t))) if zb(zi(k, P, s)) == zb(zi(k, Q, t)) else 0) for t in range(zn(k, Q))) for s in range(zn(k, P)))
def Z4(k: Nat, p: Nat, q: Nat, r: Nat, s: Nat) -> Real:
    return ex(k, p * 82 + q, r * 82 + s)
def ee(a: Nat) -> Real: ...
def n4(a: Nat, b: Nat, c: Nat, d: Nat) -> Real:
    return Z4(0, a, b, c, d) + Z4(1, a, c, d, b) - 2 * Z4(2, a, d, c, b) - Z4(2, a, c, d, b) - (abs(ee(a)) if a == c and b == d else 0)
def o2(a: Nat, b: Nat) -> Real:
    return sum(Z4(0, c, a, b, c) + Z4(0, a, c, c, b) - 2 * Z4(0, c, a, c, b) - 2 * Z4(0, a, c, b, c) + Z4(1, a, c, b, c) + 3 * Z4(2, a, c, b, c) for c in range(82)) + ex(1, 6724, a * 82 + b) + ex(1, a * 82 + b, 6724) - ex(3, a, b) + (11 * abs(ee(a)) if a == b else 0)
c0 = sum(4 * Z4(0, p, q, p, q) - 2 * Z4(0, p, q, q, p) for p in range(82) for q in range(82)) + ex(1, 6724, 6724) + 2 * sum(ex(3, p, p) for p in range(82))
@table(6724, 6724)
def NN0(P: Nat, Q: Nat) -> Real:
    return n4(P // 82, P % 82, Q // 82, Q % 82) + n4(P % 82, P // 82, Q % 82, Q // 82)
def RR(P: Nat, Q: Nat) -> Real:
    return T4L(0, pk(P // 82, Q // 82), pk(P % 82, Q % 82))
def tn(a: Nat) -> Nat: ...
def ti(a: Nat, t: Nat) -> Nat: ...
def tc(a: Nat, t: Nat) -> Real: ...
def td(a: Nat) -> Real: ...
def tB() -> Nat: ...
def tW() -> Nat: ...
def tof(b: Nat) -> Nat: ...
def tsz(b: Nat) -> Nat: ...
def tb(a: Nat) -> Nat: ...
def hI(a: Nat, b: Nat) -> Real:
    return sum(tc(a, s) * sum(tc(b, t) * dl(ti(a, s), ti(b, t)) for t in range(tn(b))) for s in range(tn(a)))
def hR(a: Nat, b: Nat) -> Real:
    return sum(tc(a, s) * sum(tc(b, t) * RR(ti(a, s), ti(b, t)) for t in range(tn(b))) for s in range(tn(a)))
def hN(a: Nat, b: Nat) -> Real:
    return td(a) * sum(tc(a, s) * sum(tc(b, t) * NN0(ti(a, s), ti(b, t)) for t in range(tn(b))) for s in range(tn(a))) * td(b)
tau = 0.000000000001
@table(6724, tW())
def RT(a: Nat, j: Nat) -> Real:
    return hR(a, tof(tb(a)) + j) + (tau * 6724 if a == tof(tb(a)) + j else 0) if j < tsz(tb(a)) else 0
@table(6724, tW())
def NH(a: Nat, j: Nat) -> Real:
    return hN(a, tof(tb(a)) + j) + (tau * 6724 if a == tof(tb(a)) + j else 0) if j < tsz(tb(a)) else 0
@table(6724, tW())
def NR(a: Nat, k: Nat) -> Real:
    o = tof(tb(a)) + k
    return sum(NH(o, l) * RT(a, l) for l in range(tsz(tb(a)))) if k < tsz(tb(a)) else 0
assert all(zb(r) < zB() and zl(r) < zsz(zb(r)) for r in range(zrows())) and all(zi(k, P, t) < zrows() for k in range(4) for P in range(6725) for t in range(zn(k, P)))
assert all(psd(zsz(b), lambda i, j: ZZ(b, i, j)) for b in range(zB()))
assert psd(82, lambda a, b: Fd(a, b) - o2(a, b))
assert tof(tB()) == 6724 and tof(0) == 0 and all(tof(b + 1) == tof(b) + tsz(b) and all(tb(tof(b) + i) == b for i in range(tsz(b))) for b in range(tB())) and all(ti(a, s) < 6724 for a in range(6724) for s in range(tn(a)))
assert all(hI(a, b) * td(b) == dl(a, b) for a in range(6724) for b in range(6724))
assert all(b == e or all(abs(hR(tof(b) + i, tof(e) + j)) <= tau and abs(hN(tof(b) + i, tof(e) + j)) <= tau for j in range(tsz(e))) for b in range(tB()) for i in range(tsz(b)) for e in range(tB()))
assert all(psd(tsz(b), lambda i, j: RT(tof(b) + i, j) - sum(RT(tof(b) + i, k) * NR(tof(b) + j, k) for k in range(tsz(b))) - (tau if i == j else 0)) for b in range(tB()))

def pm(i: Nat) -> Real: ...
def PN() -> Nat: ...
def cw() -> Real: ...
def PK(r: Real, R: Real, k: Nat) -> Real:
    return sum((kc(j) if k == 0 else 0) if ka(j) == 0 else qm_below_gaussian(kc(j), abs(ka(j)), 2, r, R, k) for j in range(KN()))
def PV(r: Real, R: Real, k: Nat) -> Real:
    return qm_below_poles(0, 1, 2, r, R, k) + sum(qm_below_gaussian(-wc(j), abs(wa(j)), 2, r, R, k) for j in range(8))
def lk(r: Real, R: Real) -> Real:
    return PK(r, R, 0) + sum(min(0, PK(r, R, k + 1)) for k in range(2))
def lv(r: Real, R: Real) -> Real:
    return PV(r, R, 0) + sum(min(0, PV(r, R, k + 1)) for k in range(2))
def pg(i: Nat) -> Real:
    return 0 if i == 0 or PN() <= i else abs(pm(i // 5) + (pm(i // 5 + 1) - pm(i // 5)) * (i % 5) / 5)
def wz(d: Real) -> Real:
    return sum(wc(j) * exp(-abs(wa(j)) * d ** 2) for j in range(8))
ENN = sum(Zn(a) * Zn(b) / abs(Rz(a) - Rz(b)) for a in range(5) for b in range(a))
LL = ENN + 12 * e1 - c0 - 66 * cw() - 6 * wz(0) - sum(qq(a) * wz(Rz(a) - Rz(b)) * qq(b) for a in range(5) for b in range(5)) / 2
assert 0 < PN() and all(0 < lk(pg(i), pg(i + 1)) and 1 <= lk(pg(i), pg(i + 1)) * (lv(pg(i), pg(i + 1)) + cw()) for i in range(PN()))
assert all(0 <= wc(j) for j in range(8)) and all(pK(fidx(p, t)) == 0 for p in range(82) for t in range(flen(p)))
assert psd(164, lambda p, q: dl(p, q) - dl(p % 2, q % 2) * bil(0, p // 2, q // 2))

def UC(z: Nat, i: Nat, p: Nat) -> Real: ...
def us(a: Nat, b: Nat) -> Real:
    return qm_overlap(ea(sh(a)), 0, pI(a), ea(sh(b)), 0, pI(b)) * qm_overlap(ea(sh(a)), 0, pJ(a), ea(sh(b)), 0, pJ(b)) * qm_overlap(ea(sh(a)), ez(sh(a)), 0, ea(sh(b)), ez(sh(b)), 0)
def gM(z: Nat) -> Nat:
    return 57 if z % 2 == 0 else 21
def gn(z: Nat) -> Nat:
    return 24 if z % 2 == 0 else 12
@table(4, 57, 57)
def GS(z: Nat, p: Nat, q: Nat) -> Real:
    return us(162 + (57 * (z % 2) + p), 162 + (57 * (z % 2) + q))
@table(4, 24, 24)
def GW(z: Nat, i: Nat, j: Nat) -> Real:
    return sum(UC(z, j, p) * sum(GS(z, p, q) * UC(z, i, q) for q in range(gM(z))) for p in range(gM(z))) - sum(GW(z, k, j) * GW(z, k, i) / GW(z, k, k) for k in range(i))
@table(4, 24, 57)
def GU(z: Nat, i: Nat, p: Nat) -> Real:
    return (UC(z, i, p) - sum(GW(z, k, i) / sqrt(GW(z, k, k)) * GU(z, k, p) for k in range(i))) / sqrt(GW(z, i, i))
def olU(p: Nat) -> Nat:
    return 57 if p < 24 else 21
def oiU(p: Nat, t: Nat) -> Nat:
    return t if p < 24 else 57 + t if p < 36 else 78 + t
def ovU(s: Nat, p: Nat, t: Nat) -> Real:
    return GU(2 * s, p, t) if p < 24 else GU(2 * s + 1, p % 12, t)
def uk(a: Nat, b: Nat) -> Real:
    x = ea(sh(a))
    y = ea(sh(b))
    return (qm_slopes(x, 0, pI(a), y, 0, pI(b)) * qm_overlap(x, 0, pJ(a), y, 0, pJ(b)) * qm_overlap(x, ez(sh(a)), 0, y, ez(sh(b)), 0) + qm_overlap(x, 0, pI(a), y, 0, pI(b)) * qm_slopes(x, 0, pJ(a), y, 0, pJ(b)) * qm_overlap(x, ez(sh(a)), 0, y, ez(sh(b)), 0) + qm_overlap(x, 0, pI(a), y, 0, pI(b)) * qm_overlap(x, 0, pJ(a), y, 0, pJ(b)) * qm_slopes(x, ez(sh(a)), 0, y, ez(sh(b)), 0)) / 2
def ub(p: Real, D: Real, n: Nat) -> Real:
    return 2 * pi / p * (pw(-2 * p, n) * boys(n, p * pw(D, 2)))
def uv(a: Nat, b: Nat, C: Real) -> Real:
    return sK(sh(a), sh(b)) * sum(he(sh(a), sh(b), pI(a) + pI(b), t) * sum(he(sh(a), sh(b), pJ(a) + pJ(b), u) * (dz(t) * dz(u) * ub(sp(sh(a), sh(b)), sP(sh(a), sh(b)) - C, t // 2 + u // 2)) for u in range(pJ(a) + pJ(b) + 1)) for t in range(pI(a) + pI(b) + 1))
@table(99, 99)
def uh(a: Nat, b: Nat) -> Real:
    return uk(162 + a, 162 + b) - sum(Zn(c) * uv(162 + a, 162 + b, Rz(c)) for c in range(5))
@table(2, 48, 48)
def uH(s: Nat, p: Nat, q: Nat) -> Real:
    return sum(ovU(s, p, t) * uh(oiU(p, t), oiU(q, u)) * ovU(s, q, u) for t in range(olU(p)) for u in range(olU(q)))
assert all(0 < GW(z, i, i) for z in range(4) for i in range(gn(z)))
assert all(pI(162 + t) == 0 and pJ(162 + t) == 0 for t in range(57))
assert all(pI(162 + (57 + t)) == 1 and pJ(162 + (57 + t)) == 0 and pI(162 + (78 + t)) == 0 and pJ(162 + (78 + t)) == 1 and sh(162 + (78 + t)) == sh(162 + (57 + t)) for t in range(21))

def orbU(c: Nat, r: Nat) -> Nat: ...
def oparU(p: Nat) -> Nat: ...
def olocU(p: Nat) -> Nat: ...
def clU(a: Nat, b: Nat, c: Nat) -> Nat:
    return (pI(a) + pI(b) + c) % 2 + 2 * ((pJ(a) + pJ(b) + c // 2) % 2)
def erU(k: Nat, l: Nat) -> Real:
    return eriz(1, 162 + pa(k), 162 + pb(k), 162 + pa(l), 162 + pb(l))
@table(2476, 4951)
def ETU(i: Nat, j: Nat) -> Real:
    return erU(i, j - 1) if i < j else erU(4949 - i, 4949 - j)
def EGU(k: Nat, l: Nat) -> Real:
    return ETU(k, l + 1) if k < 2476 or 4949 < l else ETU(4949 - k, 4949 - l)
def EHU(k: Nat, l: Nat) -> Real:
    return EGU(min(k, l), max(k, l))
@table(2, 4950, 99, 24)
def T1U(s: Nat, k: Nat, c: Nat, r: Nat) -> Real:
    p = orbU(cls(162 + pa(k), 162 + pb(k), 162 + c), r)
    return sum(ovU(s, p, t) * EHU(k, pk(c, oiU(p, t))) for t in range(olU(p))) if p < 48 else 0
@table(2, 4950, 1176)
def T2U(s: Nat, k: Nat, m: Nat) -> Real:
    return sum(ovU(s, pb(m), t) * T1U(s, k, oiU(pb(m), t), olocU(pa(m))) for t in range(olU(pb(m)))) if oparU(pa(m)) == clU(162 + pa(k), 162 + pb(k), oparU(pb(m))) else 0
@table(2, 1176, 99, 48)
def T3U(s: Nat, m: Nat, a: Nat, p: Nat) -> Real:
    return sum(ovU(s, p, t) * T2U(s, pk(a, oiU(p, t)), m) for t in range(olU(p)))
@table(2, 1176, 1176)
def T4U(s: Nat, m: Nat, k: Nat) -> Real:
    return sum(ovU(s, pb(k), t) * T3U(s, m, oiU(pb(k), t), pa(k)) for t in range(olU(pb(k))))
assert all(orbU(oparU(p), olocU(p)) == p and all(oiU(p, t) < 162 and ppar(162 + oiU(p, t)) == oparU(p) for t in range(olU(p))) for p in range(48))

def gd(s: Nat, k: Nat, t: Nat) -> Real: ...
def gcf(s: Nat, k: Nat, t: Nat) -> Real:
    return gd(s, k, t % 4 if s == 1 and k == 0 else t if t < 6 else t - 2)
def oo(s: Nat, i: Nat, t: Nat) -> Nat:
    return (t % 4 // 2 if t // 4 == i // 6 else 24 + t % 2) if s == 1 and i % 6 == 0 else 4 * (i % 6) + t if t < 4 else 24 + 2 * (i % 6) + t % 2 if t < 6 else 36 + 2 * (i % 6) + t % 2
def gE(s: Nat, i: Nat, j: Nat, m: Nat, a: Nat, b: Nat) -> Real:
    return real(1) if m == i or m == j else real(1) if oo(s, m, a) == oo(s, m, b) else real(0)
@table(2, 13, 13, 6, 8, 8)
def gF(s: Nat, i: Nat, j: Nat, k: Nat, a: Nat, b: Nat) -> Real:
    return gcf(s, k, a) * gcf(s, k, b) * (gE(s, i, j, k, a, b) * gE(s, i, j, 6 + k, a, b))
def gW(s: Nat, i: Nat, j: Nat, a: Nat, b: Nat, c: Nat, d: Nat) -> Real:
    return prod(sum(gF(s, i, j, k, p, q) if (k != i % 6 or (p == a and q == b)) and (k != j % 6 or (p == c and q == d)) else 0 for p in range(8) for q in range(8)) for k in range(6))
def gV(s: Nat, i: Nat, j: Nat, a: Nat, b: Nat, c: Nat, d: Nat) -> Real:
    return real(1) if i == 12 else uH(s, oo(s, i, a), oo(s, i, b)) if j == 12 else T4U(s, pk(oo(s, i, a), oo(s, i, b)), pk(oo(s, j, c), oo(s, j, d))) - (real(1) if i // 6 == j // 6 else real(0)) * T4U(s, pk(oo(s, i, a), oo(s, j, d)), pk(oo(s, j, c), oo(s, i, b)))
def gT(s: Nat, i: Nat, j: Nat) -> Real:
    return sum(gV(s, i, j, a, b, c, d) * gW(s, i, j, a, b, c, d) for a in range(8) for b in range(8) for c in range(8) for d in range(8))
def UE(s: Nat) -> Real:
    return (sum(gT(s, i, 12) for i in range(12)) + sum(gT(s, i, j) for i in range(12) for j in range(12)) / 2) / gT(s, 12, 12)
assert all(0 < gT(s, 12, 12) for s in range(2))

assert show(24 * (show(ENN + UE(0)) - show(LL))) < 13.37693453 and show(16 * (ENN + UE(1) - LL)) < 13.37693453
```

The certificate's arrays, by value or by size: Fd: 82 × 82; Xd: 414 × 414; UC: 4 × 24 × 57; gd: 2 × 6 × 6; ez: 614; sh: 5831; NS = 614; NP = 5831; B0 = 4188; prun: 5831; xo: 5831; kc: 14; ka = [0.0, 0.0004, 0.002, 0.006, 0.012, 0.023, 0.045, 0.1, 0.25, 0.7, 2.2, 8.0, 35.0, 200.0]; KN = 14; pI: 5831; pJ: 5831; pK: 5831; pa: 13203; pb: 13203; pk: 162 × 162; orbL: 4 × 42; oparL: 82; olocL: 82; orbU: 4 × 24; oparU: 48; olocU: 48; un = [28, 26, 26, 21, 21, 122]; ulo = [0, 28, 54, 80, 101, 0]; uat: 122; uc: 122; ul: 122; tt = [0.405, 0.213, 0.268, 0.057, 0.0569, 0.999900000001]; kk: 6; cc = [0.0025, 0.0045000000000000005, 0.0015, 0.003, 0.003, 0.10616208129044868]; wc: 8; wa: 8; qq = [4.1325, 2.8702, 2.3204, 1.2677, 1.2586]; ep = [2.4e-05, 2.4e-05, 2.4e-05, 1.2e-05, 1.2e-05]; k0 = [-0.04614278181611145, -0.036574234938147134, -0.04647835515457583, -0.01665079412239727, -0.016815308644943038]; cw = 0.002; CN = 4197; cm: 4199; hm: 24001; pm: 8659; PN = 43290; fL: 5 × 6 × 4199; fR: 5 × 6 × 4199; nc = [[6, 5, 4, 3, 2, 0], [6, 5, 4, 3, 1, 0], [6, 5, 4, 3, 1, 0], [5, 4, 3, 2, 1, 0], [5, 4, 3, 2, 1, 0]]; nd: 5 × 6 × 9; nw: 5 × 6 × 4199; NF = 1160; flen: 1160; fidx: 1160 × 753; fval: 1160 × 753; fm = [80, 71, 71, 55, 55, 414]; eo = [82, 162, 233, 304, 359, 0]; bo = [828, 908, 979, 1050, 1105, 414]; yn: 3 × 5831 × 1160; NM = 3126772; mkey: 3126772 × 6; mptr: 6 × 3 × 614 × 614; mwid: 614 × 614 × 3; ei: 614; lav: 178; S0 = 420; mdh: 103084; mdl: 103084; mdp: 614 × 614; mtol: 614 × 614; dd: 5831; ee: 82; zlo: 6512998; zhi: 6512998; zdg: 17936; zro: 25; zo: 25; zsz: 25; zB = 25; zrows = 17936; zb: 17936; ….

The calls to `show` printed:

```text
[-41.25036184157824064981066 +/- 5.42e-25]
[-40.69298956975823007690241 +/- 3.15e-25]
[13.37693452368025374979802 +/- 5.34e-25]
[11.78250655238619978851398 +/- 2.20e-24]
```

## Proof

Comments that start with `-->` or `/->` are Lean's own output: what is new in the first goal and its hypotheses before the next tactic, apart from very long entries. In them, … is a subterm that hasn't changed since that goal or hypothesis was last shown.

```lean
-- Left out here: 1284 repetitive declarations (Config, unit, unitOf, …, Facts).
section
noncomputable section
namespace X
open QM Finset Numerics
lemma _root_.QM.Trial.mul {f g : Space → ℝ} (hf : Trial f) (hg : Trial g) : Trial fun x => f x*g x := by fun_prop
def ax (z : ℝ) : Space := !₂[0, 0, z]
@[simp] lemma ax0 (z) : ax z 0 = 0 := rfl
@[simp] lemma ax1 (z) : ax z 1 = 0 := rfl
@[simp] lemma ax2 (z) : ax z 2 = z := rfl
lemma nsq (x : Space) : ‖x‖^2 = x 0^2+x 1^2+x 2^2 := by
  simp [EuclideanSpace.norm_sq_eq, Fin.sum_univ_three]
def gs (a z : ℝ) (x : Space) := Real.exp (-a * ‖x - ax z‖^2)
lemma gs_eq (a z x) : gs a z x = Real.exp (-a*(x 0^2+x 1^2+(x 2-z)^2)) := by simp [gs, nsq]
lemma gto_ax (a z i j k x) : gto a (ax z) ![i,j,k] x = x 0^i*x 1^j*(x 2-z)^k*gs a z x := by
  simp [gto, gs, Fin.prod_univ_three]
lemma gs_mul {a b : ℝ} (h : 0 < a+b) (z w x) : gs a z x * gs b w x =
    Real.exp (-(a*b/(a+b))*(z-w)^2) * gs (a+b) ((a*z+b*w)/(a+b)) x := by
  simp only [gs_eq, ← Real.exp_add]; congr 1; field_simp; /-> ⊢ (-(a * (x.ofLp 0 ^ 2 + x.ofLp 1 ^ 2 + (x.ofLp 2 - z) ^ 2)) + -(b * (x.ofLp 0 ^ 2 + x.ofLp 1 ^ 2 + (x.ofLp 2 - w) ^ 2))) * (a + b) = -(a * b * (z - w) ^ 2) + -((x.ofLp 0 ^ 2 + x.ofLp 1 ^ 2) * (a + b) ^ 2 + (x.ofLp 2 * (a + b) - (a * z + b * w)) ^ 2) -/ ring
lemma gs_trial {a} (h : 0<a) (z) : Trial (gs a z) := by
  unfold gs; fun_prop (disch := positivity)
lemma ea_pos (s) : 0 < ea s := Real.exp_pos _
lemma sp_pos (s t) : 0 < sp s t := add_pos (ea_pos s) (ea_pos t)
def Gt (s i j k : ℕ) := gto (ea s) (ax (ez s)) ![i,j,k]
@[fun_prop] lemma Gt_trial (s i j k) : Trial (Gt s i j k) := trial_gto (ea_pos s)
def Gp (s t i j k : ℕ) := gto (sp s t) (ax (sP s t)) ![i,j,k]
@[fun_prop] lemma Gp_trial (s t i j k) : Trial (Gp s t i j k) := trial_gto (sp_pos s t)
lemma Gt_mul (s t i j k i' j' k' x) : Gt s i j k x * Gt t i' j' k' x =
    sK s t * ∑ a ∈ range (k+1), bino k a * (sP s t - ez s)^(k-a) * ∑ b ∈ range (k'+1),
      bino k' b * (sP s t - ez t)^(k'-b) * Gp s t (i+i') (j+j') (a+b) x := by
  have h : gs (ea s) (ez s) x * gs (ea t) (ez t) x = sK s t * gs (sp s t) (sP s t) x := gs_mul (sp_pos s t) _ _ _
  trans (x 2 - sP s t+(sP s t-ez s))^k*(x 2 - sP s t+(sP s t-ez t))^k'*(x 0^(i+i')*x 1^(j+j')*(sK s t * gs (sp s t) (sP s t) x))
  --> ⊢ Gt s i j k x * Gt t i' j' k' x = (x.ofLp 2 - sP s t + (sP s t - ez s)) ^ k * (x.ofLp 2 - sP s t + (sP s t - ez t)) ^ k' * (x.ofLp 0 ^ (i + i') * x.ofLp 1 ^ (j + j') * (sK s t * gs (sp s t) (sP s t) x))
  · rw [← h]; simp only [Gt, gto_ax, sub_add_sub_cancel]; /-> ⊢ x.ofLp 0 ^ i * x.ofLp 1 ^ j * (x.ofLp 2 - ez s) ^ k * gs (ea s) (ez s) x * (x.ofLp 0 ^ i' * x.ofLp 1 ^ j' * (x.ofLp 2 - ez t) ^ k' * gs (ea t) (ez t) x) = (x.ofLp 2 - ez s) ^ k * (x.ofLp 2 - ez t) ^ k' * (… * (gs (ea s) (ez s) x * gs (ea t) (ez t) x)) -/ ring
  --> ⊢ (x.ofLp 2 - sP s t + (sP s t - ez s)) ^ k * (x.ofLp 2 - sP s t + (sP s t - ez t)) ^ k' * (x.ofLp 0 ^ (i + i') * x.ofLp 1 ^ (j + j') * (sK s t * gs (sp s t) (sP s t) x)) = …
  rw [add_pow, add_pow, sum_mul_sum]
  --> ⊢ (∑ i ∈ range (k + 1), ∑ j ∈ range (k' + 1), (x.ofLp 2 - sP s t) ^ i * (sP s t - ez s) ^ (k - i) * ↑(k.choose i) * ((x.ofLp 2 - sP s t) ^ j * (sP s t - ez t) ^ (k' - j) * ↑(k'.choose j))) * … = …
  simp only [mul_sum, sum_mul, Gp, gto_ax, bino]
  exact sum_congr rfl fun a _ => sum_congr rfl fun b _ => by ring
def mr (h D : ℝ) : ℕ → ℝ | 0 => 1 | 1 => D | n+2 => D*mr h D (n+1)+(n+1)*h*mr h D n
lemma mm_eq (n h D) : mm n h D = mr h D n := by
  have : ∀ n k, mgo n (k+1) h D (mr h D k) (mr h D (k+1)) = mr h D (k+1+n) := by
    intro n; induction n with
    --> ⊢ ∀ (k : ℕ), mgo 0 (k + 1) h D (mr h D k) (mr h D (k + 1)) = mr h D (k + 1 + 0)
    | zero => intro k; rw [mgo]; /-> k : ℕ  ⊢ (if 0 = 0 then mr h D (k + 1) else mgo (0 - 1) (k + 1 + 1) h D (mr h D (k + 1)) (D * mr h D (k + 1) + ↑(k + 1) * h * mr h D k)) = mr h D (k + 1 + 0) -/ simp
    --> ih : ∀ (k : ℕ), mgo n (k + 1) h D (mr h D k) (mr h D (k + 1)) = mr h D (k + 1 + n)
    --> ⊢ ∀ (k : ℕ), mgo (n + 1) (k + 1) h D (mr h D k) (mr h D (k + 1)) = mr h D (k + 1 + (n + 1))
    | succ n ih => intro k; rw [mgo, show k+1+(n+1) = k+1+1+n by omega, ← ih (k+1)]; /-> k : ℕ  ⊢ (if n + 1 = 0 then mr h D (k + 1) else mgo (n + 1 - 1) (k + 1 + 1) h D (mr h D (k + 1)) (D * mr h D (k + 1) + ↑(k + 1) * h * mr h D k)) = mgo n (k + 1 + 1) h D (mr h D (k + 1)) (mr h D (k + 1 + 1)) -/ simp [mr]
  cases n with
  --> ⊢ mm 0 h D = mr h D 0
  | zero => simp [mm, mr]
  --> ⊢ mm (n + 1) h D = mr h D (n + 1)
  | succ n => simpa [mm, mr, add_comm] using this n 0
lemma mr0 (h n) : mr h 0 n = dz n * h^(n/2) := by
  rw [dz, mm_eq]
  --> ⊢ mr h 0 n = mr 1 0 n * h ^ (n / 2)
  induction n using Nat.twoStepInduction with
  --> ⊢ mr h 0 0 = mr 1 0 0 * h ^ (0 / 2)
  | zero => simp [mr]
  --> ⊢ mr h 0 1 = mr 1 0 1 * h ^ (1 / 2)
  | one => simp [mr]
  --> a : mr h 0 n = mr 1 0 n * h ^ (n / 2);  a✝ : mr h 0 (n + 1) = mr 1 0 (n + 1) * h ^ ((n + 1) / 2)
  --> ⊢ mr h 0 (n + 2) = mr 1 0 (n + 2) * h ^ ((n + 2) / 2)
  | more n a _ => simp [mr, a]; /-> ⊢ (↑n + 1) * h * (mr 1 0 n * h ^ (n / 2)) = (↑n + 1) * mr 1 0 n * h ^ (n / 2 + 1) -/ ring
lemma dz_odd {n} (h : n%2=1) : dz n = 0 := by
  rw [dz, mm_eq]
  --> ⊢ mr 1 0 n = 0
  induction n using Nat.twoStepInduction with
  --> h : 0 % 2 = 1  ⊢ mr 1 0 0 = 0
  | zero => omega
  --> h : 1 % 2 = 1  ⊢ mr 1 0 1 = 0
  | one => simp [mr]
  --> a : n % 2 = 1 → mr 1 0 n = 0;  a✝ : (n + 1) % 2 = 1 → mr 1 0 (n + 1) = 0;  h : (n + 2) % 2 = 1
  --> ⊢ mr 1 0 (n + 2) = 0
  | more n a _ => simp [mr, a (by omega)]
lemma ex_z {i t} (H : i<t) (h u v) : qm_expansion i 0 t h u v = 0 := by rw [qm_expansion]; /-> ⊢ (if i + 0 < t then 0 else if i > 0 then (if t = 0 then 0 else h * qm_expansion (i - 1) 0 (t - 1) h u v) + u * qm_expansion (i - 1) 0 t h u v + ↑(t + 1) * qm_expansion (i - 1) 0 (t + 1) h u v else if 0 > 0 then (if t = 0 then 0 else h * qm_expansion i (0 - 1) (t - 1) h u v) + v * qm_expansion i (0 - 1) t h u v + ↑(t + 1) * qm_expansion i (0 - 1) (t + 1) h u v else 1) = 0 -/ simp [H]
lemma ex_0 (h u v) : qm_expansion 0 0 0 h u v = 1 := by rw [qm_expansion]; simp
lemma ex_s (i t h u v) : qm_expansion (i+1) 0 t h u v = (if t=0 then 0 else h*qm_expansion i 0 (t-1) h u v)
    + u*qm_expansion i 0 t h u v+(t+1)*qm_expansion i 0 (t+1) h u v := by
  by_cases H : i+1<t
  --> H : i + 1 < t
  · simp (disch := omega) [ex_z]
  --> H : ¬i + 1 < t
  · rw [qm_expansion]; /-> ⊢ (if i + 1 + 0 < t then 0 else if i + 1 > 0 then (if t = 0 then 0 else h * qm_expansion (i + 1 - 1) 0 (t - 1) h u v) + u * qm_expansion (i + 1 - 1) 0 t h u v + ↑(t + 1) * qm_expansion (i + 1 - 1) 0 (t + 1) h u v else if 0 > 0 then (if t = 0 then 0 else h * qm_expansion (i + 1) (0 - 1) (t - 1) h u v) + v * qm_expansion (i + 1) (0 - 1) t h u v + ↑(t + 1) * qm_expansion (i + 1) (0 - 1) (t + 1) h u v else 1) = … -/ simp [H]
lemma ex_d (h u v i) : ∀ t : ℕ, (t+1)*qm_expansion (i+1) 0 (t+1) h u v = (i+1)*h*qm_expansion i 0 t h u v := by
  induction i with
  --> ⊢ ∀ (t : ℕ), (↑t + 1) * qm_expansion (0 + 1) 0 (t + 1) h u v = (↑0 + 1) * h * qm_expansion 0 0 t h u v
  | zero => intro t; rw [ex_s]; /-> t : ℕ  ⊢ (↑t + 1) * ((if t + 1 = 0 then 0 else h * qm_expansion 0 0 (t + 1 - 1) h u v) + u * qm_expansion 0 0 (t + 1) h u v + (↑(t + 1) + 1) * qm_expansion 0 0 (t + 1 + 1) h u v) = … -/ cases t <;> simp [ex_z, ex_0]
  | succ i ih =>
    --> ih : ∀ (t : ℕ), (↑t + 1) * qm_expansion (i + 1) 0 (t + 1) h u v = (↑i + 1) * h * qm_expansion i 0 t h u v
    --> ⊢ ∀ (t : ℕ), (↑t + 1) * qm_expansion (i + 1 + 1) 0 (t + 1) h u v = (↑(i + 1) + 1) * h * qm_expansion (i + 1) 0 t h u v
    intro t
    --> t : ℕ
    have a := ih t; have b := ih (t+1); have c := ex_s i t h u v
    --> a : (↑t + 1) * qm_expansion (i + 1) 0 (t + 1) h u v = (↑i + 1) * h * qm_expansion i 0 t h u v
    --> b : (↑(t + 1) + 1) * qm_expansion (i + 1) 0 (t + 1 + 1) h u v = (↑i + 1) * h * qm_expansion i 0 (t + 1) h u v
    --> c : qm_expansion (i + 1) 0 t h u v = (if t = 0 then 0 else h * qm_expansion i 0 (t - 1) h u v) + u * qm_expansion i 0 t h u v + (↑t + 1) * qm_expansion i 0 (t + 1) h u v
    rw [ex_s (i+1)]
    --> ⊢ (↑t + 1) * ((if t + 1 = 0 then 0 else h * qm_expansion (i + 1) 0 (t + 1 - 1) h u v) + u * qm_expansion (i + 1) 0 (t + 1) h u v + (↑(t + 1) + 1) * qm_expansion (i + 1) 0 (t + 1 + 1) h u v) = …
    cases t with
    --> a : (↑0 + 1) * qm_expansion (i + 1) 0 (0 + 1) h u v = (↑i + 1) * h * qm_expansion i 0 0 h u v
    --> b : (↑(0 + 1) + 1) * qm_expansion (i + 1) 0 (0 + 1 + 1) h u v = (↑i + 1) * h * qm_expansion i 0 (0 + 1) h u v
    --> c : qm_expansion (i + 1) 0 0 h u v = (if 0 = 0 then 0 else h * qm_expansion i 0 (0 - 1) h u v) + u * qm_expansion i 0 0 h u v + (↑0 + 1) * qm_expansion i 0 (0 + 1) h u v
    --> ⊢ (↑0 + 1) * ((if 0 + 1 = 0 then 0 else h * qm_expansion (i + 1) 0 (0 + 1 - 1) h u v) + u * qm_expansion (i + 1) 0 (0 + 1) h u v + (↑(0 + 1) + 1) * qm_expansion (i + 1) 0 (0 + 1 + 1) h u v) = (↑(i + 1) + 1) * h * qm_expansion (i + 1) 0 0 h u v
    | zero => simp at a b c ⊢; linear_combination u*a+b-(i+1)*h*c
    --> a : (↑(t + 1) + 1) * qm_expansion (i + 1) 0 (t + 1 + 1) h u v = (↑i + 1) * h * qm_expansion i 0 (t + 1) h u v
    --> b : (↑(t + 1 + 1) + 1) * qm_expansion (i + 1) 0 (t + 1 + 1 + 1) h u v = (↑i + 1) * h * qm_expansion i 0 (t + 1 + 1) h u v
    --> c : qm_expansion (i + 1) 0 (t + 1) h u v = (if t + 1 = 0 then 0 else h * qm_expansion i 0 (t + 1 - 1) h u v) + u * qm_expansion i 0 (t + 1) h u v + (↑(t + 1) + 1) * qm_expansion i 0 (t + 1 + 1) h u v
    --> ⊢ (↑(t + 1) + 1) * ((if t + 1 + 1 = 0 then 0 else h * qm_expansion (i + 1) 0 (t + 1 + 1 - 1) h u v) + u * … + (↑(t + 1 + 1) + 1) * qm_expansion (i + 1) 0 (t + 1 + 1 + 1) h u v) = (↑(i + 1) + 1) * h * qm_expansion (i + 1) 0 (t + 1) h u v
    | succ t => have d := ih t; simp at a b c d ⊢; linear_combination u*a+(t+2)*b-(i+1)*h*c+h*d
lemma ex_mr (h u v n) : qm_expansion n 0 0 h u v = mr h u n := by
  induction n using Nat.twoStepInduction with
  --> ⊢ qm_expansion 0 0 0 h u v = mr h u 0
  | zero => simp [mr, ex_0]
  --> ⊢ qm_expansion 1 0 0 h u v = mr h u 1
  | one => simp [mr, ex_s, ex_0, ex_z]
  --> a : qm_expansion n 0 0 h u v = mr h u n;  b : qm_expansion (n + 1) 0 0 h u v = mr h u (n + 1)
  --> ⊢ qm_expansion (n + 2) 0 0 h u v = mr h u (n + 2)
  | more n a b => have := ex_d h u v n 0; rw [ex_s]; simp at this; /-> this : qm_expansion (n + 1) 0 1 h u v = (↑n + 1) * h * qm_expansion n 0 0 h u v  ⊢ (if 0 = 0 then 0 else h * qm_expansion (n + 1) 0 (0 - 1) h u v) + u * qm_expansion (n + 1) 0 0 h u v + (↑0 + 1) * qm_expansion (n + 1) 0 (0 + 1) h u v = mr h u (n + 2) -/ simp [mr, this, a, b]
lemma ex_odd (h i) : ∀ t, (i+t)%2=1 → qm_expansion i 0 t h 0 0 = 0 := by
  induction i with
  | zero => intro t H; exact ex_z (by omega) ..
  | succ i ih =>
    intro t H; rw [ex_s, ih (t+1) (by omega)]; split_ifs
    · simp
    · simp [ih (t-1) (by omega)]
lemma p32_eq {x : ℝ} (h : 0≤x) : p32 x = √x^3 := by rw [p32, pow_succ, Real.sq_sqrt h]
lemma p32_mul {x y : ℝ} (h : 0≤x) : p32 (x*y) = p32 x*p32 y := by simp only [p32, Real.sqrt_mul h]; ring
lemma gs_int {c} (hc : 0≤c) (C s t i j v) : ∫ x, gs c C x * Gp s t i j v x =
    dz i*dz j*(pic*mom1 (sp s t) (sP s t) c C (i/2+j/2) v) := by
  have hp := sp_pos s t
  --> hp : 0 < sp s t
  unfold Gp; generalize sp s t = p at *; generalize sP s t = P
  --> p : ℝ;  hp : 0 < p;  P : ℝ
  --> ⊢ ∫ (x : Space), gs c C x * gto p (ax P) ![i, j, v] x = dz i * dz j * (pic * mom1 p P c C (i / 2 + j / 2) v)
  have := gto_overlap (a:=p) (b:=c) (A:=ax P) (B:=ax C) (l:=![i,j,v]) (m:=![0,0,0]) (by positivity)
  --> this : ∫ (x : Space), gto p (ax P) ![i, j, v] x * gto c (ax C) ![0, 0, 0] x = ∏ k, qm_overlap p ((ax P).ofLp k) (![i, j, v] k) c ((ax C).ofLp k) (![0, 0, 0] k)
  simp only [gto_ax c, pow_zero, one_mul] at this
  --> this : ∫ (x : Space), gto p (ax P) ![i, j, v] x * gs c C x = ∏ x, qm_overlap p ((ax P).ofLp x) (![i, j, v] x) c ((ax C).ofLp x) (![0, 0, 0] x)
  simp only [mul_comm (gs _ _ _)]; rw [this]
  --> ⊢ ∏ x, qm_overlap p ((ax P).ofLp x) (![i, j, v] x) c ((ax C).ofLp x) (![0, 0, 0] x) = …
  have e : √(Real.pi/(p+c))^3 = pic*p32 (1/(2*(p+c))) := by
    rw [pic, ← p32_mul (by positivity), ← p32_eq (by positivity)]; congr 1; /-> ⊢ Real.pi / (p + c) = 2 * Real.pi * (1 / (2 * (p + c))) -/ field_simp
  have e1 : 1/(p+c)*hlf = 1/(2*(p+c)) := by unfold hlf; /-> ⊢ 1 / (p + c) * (1 / 2) = 1 / (2 * (p + c)) -/ field_simp
  have e2 : c*(1/(p+c))*(C-P) = c*(C-P)/(p+c) := by ring
  have e3 : -(p*(c*(C-P)/(p+c))*(C-P)) = -(p*c/(p+c))*(P-C)^2 := by ring
  simp only [mom1, e1, e2, e3, mm_eq, qm_overlap, qm_product, Fin.prod_univ_three, Matrix.cons_val, ex_mr, ax0, ax1, ax2,
    sub_self, mul_zero, zero_div, mr0, zero_pow two_ne_zero, Real.exp_zero]
  unfold p32 at e
  --> e : √(Real.pi / (p + c)) ^ 3 = pic * (1 / (2 * (p + c)) * √(1 / (2 * (p + c))))  ⊢ (long)
  generalize 1/(2*(p+c)) = h at *
  --> h : ℝ;  e : √(Real.pi / (p + c)) ^ 3 = pic * (h * √h);  e1 : 1 / (p + c) * hlf = h
  --> ⊢ 1 * (dz i * h ^ (i / 2)) * √(Real.pi / (p + c)) * (1 * (dz j * h ^ (j / 2)) * √(Real.pi / (p + c))) * (Real.exp (-(p * c / (p + c)) * (P - C) ^ 2) * mr h (c * (C - P) / (p + c)) v * √(Real.pi / (p + c))) = dz i * dz j * (pic * (Real.exp (-(p * c / (p + c)) * (P - C) ^ 2) * (h ^ (i / 2 + j / 2 + 1) * √h) * mr h (c * (C - P) / (p + c)) v))
  linear_combination dz i*dz j*h^(i/2+j/2)*Real.exp (-(p*c/(p+c))*(P-C)^2)*mr h (c*(C-P)/(p+c)) v*e

def Lb (a : ℕ) := Gt (sh a) (pI a) (pJ a) 0
@[fun_prop] lemma Lb_trial (a) : Trial (Lb a) := Gt_trial ..
lemma gd0 (p t) : qm_gauss_derivative t p 0 = dz t*(-2*p)^(t/2) := by
  rw [← mr0]
  --> ⊢ qm_gauss_derivative t p 0 = mr (-2 * p) 0 t
  induction t using Nat.twoStepInduction with
  --> ⊢ qm_gauss_derivative 0 p 0 = mr (-2 * p) 0 0
  | zero => rw [qm_gauss_derivative]; /-> ⊢ (if 0 = 0 then 1 else -2 * p * if 0 = 1 then 0 else 0 * qm_gauss_derivative (0 - 1) p 0 + ↑(0 - 1) * qm_gauss_derivative (0 - 2) p 0) = mr (-2 * p) 0 0 -/ simp [mr]
  --> ⊢ qm_gauss_derivative 1 p 0 = mr (-2 * p) 0 1
  | one => rw [qm_gauss_derivative]; /-> ⊢ (if 1 = 0 then 1 else -2 * p * if 1 = 1 then 0 else 0 * qm_gauss_derivative (1 - 1) p 0 + ↑(1 - 1) * qm_gauss_derivative (1 - 2) p 0) = mr (-2 * p) 0 1 -/ simp [mr]
  --> n : ℕ;  a : qm_gauss_derivative n p 0 = mr (-2 * p) 0 n
  --> a✝ : qm_gauss_derivative (n + 1) p 0 = mr (-2 * p) 0 (n + 1)
  --> ⊢ qm_gauss_derivative (n + 2) p 0 = mr (-2 * p) 0 (n + 2)
  | more n a _ => rw [qm_gauss_derivative]; simp [mr, a]; /-> ⊢ 2 * p * ((↑n + 1) * mr (-(2 * p)) 0 n) = (↑n + 1) * (2 * p) * mr (-(2 * p)) 0 n -/ ring
lemma hg_ax (p t u P Q) : hermiteGauss p ![t,u,0] (ax P - ax Q) = dz t*dz u*((-2*p)^(t/2+u/2)*Real.exp (-p*(P-Q)^2)) := by
  have this (x) : qm_gauss_derivative 0 p x = 1 := by rw [qm_gauss_derivative]; /-> ⊢ (if 0 = 0 then 1 else -2 * p * if 0 = 1 then x else x * qm_gauss_derivative (0 - 1) p x + ↑(0 - 1) * qm_gauss_derivative (0 - 2) p x) = 1 -/ simp
  simp [hermiteGauss, Fin.prod_univ_three, gd0, this, nsq]; /-> ⊢ dz t * (-(2 * p)) ^ (t / 2) * (dz u * (-(2 * p)) ^ (u / 2)) * Real.exp (-(p * (P - Q) ^ 2)) = dz t * dz u * ((-(2 * p)) ^ (t / 2 + u / 2) * Real.exp (-(p * (P - Q) ^ 2))) -/ ring
lemma coul_h {p} (hp : 0<p) (t u P Q) : ∫ x, 1/‖x-ax Q‖ * hermiteGauss p ![t,u,0] (ax P-x) =
    dz t*dz u*(2*Real.pi/p*((-2*p)^(t/2+u/2)*boys (t/2+u/2) (p*(P-Q)^2))) := by
  rw [hermiteGauss_coulomb hp]
  --> ⊢ 2 * Real.pi / p * hermiteCoulomb 0 p ![t, u, 0] (ax P - ax Q) = …
  simp only [hermiteCoulomb, boys, hg_ax, ← intervalIntegral.integral_const_mul]
  --> ⊢ ∫ (x : ℝ) in 0..1, 2 * Real.pi / p * ((-2 * (p * x ^ 2)) ^ 0 * (dz t * dz u * ((-2 * (p * x ^ 2)) ^ (t / 2 + u / 2) * Real.exp (-(p * x ^ 2) * (P - Q) ^ 2)))) = ∫ (x : ℝ) in 0..1, dz t * dz u * (2 * Real.pi / p * ((-2 * p) ^ (t / 2 + u / 2) * (x ^ (2 * (t / 2 + u / 2)) * Real.exp (-(p * (P - Q) ^ 2) * x ^ 2))))
  congr 1; ext w
  --> w : ℝ
  --> ⊢ 2 * Real.pi / p * ((-2 * (p * w ^ 2)) ^ 0 * (dz t * dz u * ((-2 * (p * w ^ 2)) ^ (t / 2 + u / 2) * Real.exp (-(p * w ^ 2) * (P - Q) ^ 2)))) = dz t * dz u * (2 * Real.pi / p * ((-2 * p) ^ (t / 2 + u / 2) * (w ^ (2 * (t / 2 + u / 2)) * Real.exp (-(p * (P - Q) ^ 2) * w ^ 2))))
  generalize t/2+u/2 = n
  --> n : ℕ
  --> ⊢ 2 * Real.pi / p * ((-2 * (p * w ^ 2)) ^ 0 * (dz t * dz u * ((-2 * (p * w ^ 2)) ^ n * …))) = dz t * dz u * (2 * Real.pi / p * ((-2 * p) ^ n * (w ^ (2 * n) * …)))
  rw [show -(p*w^2)*(P-Q)^2 = -(p*(P-Q)^2)*w^2 by ring, ← mul_assoc (-2), mul_pow (-2*p) _ n, pow_mul]; /-> ⊢ 2 * Real.pi / p * ((-2 * p * w ^ 2) ^ 0 * (dz t * dz u * ((-2 * p) ^ n * (w ^ 2) ^ n * …))) = dz t * dz u * (2 * Real.pi / p * ((-2 * p) ^ n * ((w ^ 2) ^ n * Real.exp (-(p * (P - Q) ^ 2) * w ^ 2)))) -/ ring
lemma Lb_mul (a b x) : Lb a x*Lb b x = sK (sh a) (sh b) * (Gp (sh a) (sh b) (pI a+pI b) (pJ a+pJ b) 0 x
    * gto 0 (ax (sP (sh a) (sh b))) ![0,0,0] x) := by
  simp [Lb, Gt_mul, bino, gto_ax, gs]
lemma hsum (s t i j F) : hermiteSum (sp s t) (ax (sP s t)) ![i,j,0] 0 (ax (sP s t)) ![0,0,0] F =
    ∑ a ∈ range (i+1), he s t i a * ∑ b ∈ range (j+1), he s t j b * F ![a,b,0] := by
  simp [hermiteSum, qm_product, he, ex_0]
lemma pcen (s t A) : productCentre (sp s t) A 0 A = A := by
  ext k; /-> k : Fin 3  ⊢ (productCentre (sp s t) A 0 A).ofLp k = A.ofLp k -/ simp [productCentre, (sp_pos s t).ne']
def Kern (kd : ℕ) (x : Space) : ℝ := if kd=0 then ∑ j ∈ range KN, kc j*Real.exp (-|ka j| *‖x‖^2) else 1/‖x‖
lemma slow_exp {E : Type*} [NormedAddCommGroup E] [NormedSpace ℝ E] [MeasurableSpace E] [BorelSpace E] {f : E → Space} (hf : Continuous f) (a : ℝ) :
    Slow fun x => Real.exp (-|a| *‖f x‖^2) :=
  ⟨by fun_prop, 1, 0, fun x => by simp; /-> ⊢ 0 ≤ |a| * ‖f x‖ ^ 2 -/ positivity⟩
@[fun_prop] lemma Kern_w (kd) : Weight (Kern kd) := by
  unfold Kern; split_ifs
  --> h✝ : kd = 0  ⊢ Weight fun x => ∑ j ∈ range KN, kc j * Real.exp (-|ka j| * ‖x‖ ^ 2)
  · exact Weight.sum _ fun j _ => (slow_exp continuous_id _).weight.const_mul _
  --> h✝ : ¬kd = 0  ⊢ Weight fun x => 1 / ‖x‖
  · fun_prop
def FF (kd : ℕ) (al D : ℝ) (n : ℕ) : ℝ := if kd=0 then p32 Real.pi*(-2)^n*∑ j ∈ range KN,
  kc j*p32 (1/(al+|ka j|))*Real.exp (-(al*|ka j| *(1/(al+|ka j|)))*D)*(al*|ka j| *(1/(al+|ka j|)))^n
  else 2*Real.pi/al*((-2*al)^n*boys n (al*D))
lemma kern_h {p} (hp : 0<p) (kd t u P Q) : ∫ x, Kern kd (x-ax Q) * hermiteGauss p ![t,u,0] (ax P-x) =
    dz t*dz u*FF kd p ((P-Q)^2) (t/2+u/2) := by
  unfold Kern FF; split_ifs
  swap; /-> h✝ : ¬kd = 0  ⊢ ∫ (x : Space), 1 / ‖x - ax Q‖ * … = dz t * dz u * (2 * Real.pi / p * ((-2 * p) ^ (t / 2 + u / 2) * boys (t / 2 + u / 2) (p * (P - Q) ^ 2))) -/ exact coul_h hp ..
  --> h✝ : kd = 0
  --> ⊢ ∫ (x : Space), (∑ j ∈ range KN, kc j * Real.exp (-|ka j| * ‖x - ax Q‖ ^ 2)) * … = dz t * dz u * (p32 Real.pi * (-2) ^ (t / 2 + u / 2) * ∑ j ∈ range KN, kc j * p32 (1 / (p + |ka j|)) * Real.exp (-(p * |ka j| * (1 / (p + |ka j|))) * (P - Q) ^ 2) * (p * |ka j| * (1 / (p + |ka j|))) ^ (t / 2 + u / 2))
  simp only [sum_mul, mul_sum, mul_assoc (kc _) (Real.exp _)]
  --> ⊢ ∫ (x : Space), ∑ x_1 ∈ range KN, kc x_1 * (Real.exp (-|ka x_1| * ‖x - ax Q‖ ^ 2) * …) = ∑ i ∈ range KN, dz t * dz u * (… * (kc i * p32 (1 / (p + |ka i|)) * Real.exp (-(p * |ka i| * (1 / (p + |ka i|))) * (P - Q) ^ 2) * (p * |ka i| * (1 / (p + |ka i|))) ^ (t / 2 + u / 2)))
  rw [integral_finsetSum]
  --> ⊢ ∑ i ∈ range KN, ∫ (a : Space), kc i * (Real.exp (-|ka i| * ‖a - ax Q‖ ^ 2) * hermiteGauss p ![t, u, 0] (ax P - a)) = …
  · refine sum_congr rfl fun j _ => ?_
    --> j : ℕ;  x✝ : j ∈ range KN
    --> ⊢ ∫ (a : Space), kc j * (Real.exp (-|ka j| * ‖a - ax Q‖ ^ 2) * …) = dz t * dz u * (… * (kc j * p32 (1 / (p + |ka j|)) * Real.exp (-(p * |ka j| * (1 / (p + |ka j|))) * (P - Q) ^ 2) * (p * |ka j| * (1 / (p + |ka j|))) ^ (t / 2 + u / 2)))
    rw [integral_const_mul, hermiteGauss_gaussian hp (abs_nonneg _), hg_ax, ← p32_eq (by positivity),
      div_eq_mul_one_div Real.pi, p32_mul Real.pi_pos.le, mul_pow (-2), mul_one_div (p*_)]; /-> ⊢ kc j * (p32 Real.pi * p32 (1 / (p + |ka j|)) * (dz t * dz u * ((-2) ^ (t / 2 + u / 2) * (p * |ka j| / (p + |ka j|)) ^ (t / 2 + u / 2) * Real.exp (-(p * |ka j| / (p + |ka j|)) * (P - Q) ^ 2)))) = dz t * dz u * (… * (kc j * p32 (1 / (p + |ka j|)) * Real.exp (-(p * |ka j| / (p + |ka j|)) * (P - Q) ^ 2) * (p * |ka j| / (p + |ka j|)) ^ (t / 2 + u / 2))) -/ ring
  --> ⊢ ∀ i ∈ range KN, Integrable (fun x => kc i * (Real.exp (-|ka i| * ‖x - ax Q‖ ^ 2) * …)) volume
  · intro j _
    --> j : ℕ;  a✝ : j ∈ range KN
    --> ⊢ Integrable (fun x => kc j * (Real.exp (-|ka j| * ‖x - ax Q‖ ^ 2) * …)) volume
    have : Slow fun x : Space => Real.exp (-|ka j| *‖x-ax Q‖^2) := slow_exp (by fun_prop) _
    have : Trial fun x => hermiteGauss p ![t,u,0] (ax P-x) := by fun_prop (disch := assumption)
    have k (f g : Space → ℝ) (_ : Slow f) (_ : Trial g) : Integrable fun x => kc j*(f x*g x) := by fun_prop
    exact k _ _ ‹_› ‹_›
def W4 (kd : ℕ) (f g h k : Space → ℝ) := ∫ x, ∫ y, f x*g x*(h y*k y)*Kern kd (x-y)
lemma eri_eq (kd a b c d) : eri kd a b c d = W4 kd (Lb a) (Lb b) (Lb c) (Lb d) := by
  have hp := sp_pos (sh a) (sh b); have hq := sp_pos (sh c) (sh d)
  --> hp : 0 < sp (sh a) (sh b);  hq : 0 < sp (sh c) (sh d)
  have e (k l u v w : ℝ) : k*u*(l*v)*w = k*l*(u*v*w) := by ring
  simp only [W4, Lb_mul, e (sK _ _), integral_const_mul, Gp]
  --> ⊢ eri kd a b c d = sK (sh a) (sh b) * sK (sh c) (sh d) * ∫ (a_1 : Space) (a_2 : Space), gto (sp (sh a) (sh b)) (ax (sP (sh a) (sh b))) ![pI a + pI b, pJ a + pJ b, 0] a_1 * gto 0 (ax (sP (sh a) (sh b))) ![0, 0, 0] a_1 * (gto (sp (sh c) (sh d)) (ax (sP (sh c) (sh d))) ![pI c + pI d, pJ c + pJ d, 0] a_2 * gto 0 (ax (sP (sh c) (sh d))) ![0, 0, 0] a_2) * Kern kd (a_1 - a_2)
  rw [gto_interaction (by simpa) (by simpa) (Kern_w kd)]
  simp only [hsum, pcen, add_zero, hermiteGauss_interaction hp hq (Kern_w kd), Matrix.cons_add_cons, Matrix.empty_add_empty,
    kern_h (div_pos (mul_pos hp hq) (add_pos hp hq)), Matrix.cons_val]
  rw [← p32_eq (by positivity)]
  have ka : KA (ei (sh a)) (ei (sh b)) (ei (sh c)) (ei (sh d)) = sp (sh a) (sh b)*sp (sh c) (sh d)/(sp (sh a) (sh b)+sp (sh c) (sh d)) := rfl
  simp only [eri, KE, KB, KF, ka, sg, pw]
  simp only [← FF.eq_1]
  simp only [mul_sum]
  iterate 4 refine sum_congr rfl fun _ _ => ?_
  --> x✝⁶ : x✝⁷ ∈ range (pI a + pI b + 1);  x✝⁴ : x✝⁵ ∈ range (pJ a + pJ b + 1)
  --> x✝² : x✝³ ∈ range (pI c + pI d + 1);  x✝ : x✝¹ ∈ range (pJ c + pJ d + 1)  ⊢ (long)
  ring
lemma eriz_eq (kd a b c d) : eriz kd a b c d = W4 kd (Lb a) (Lb b) (Lb c) (Lb d) := by
  rw [← eri_eq, eriz]; split_ifs with h; /-> h : ppar d = cls a b c  ⊢ eri kd a b c d = eri kd a b c d -/ rfl
  --> h : ¬ppar d = cls a b c  ⊢ 0 = eri kd a b c d
  simp only [eri]; symm
  have z (s t i k) (x : ℝ) (H : (i+k)%2=0 → x=0) : he s t i k*x=0 := by
    by_cases h : (i+k)%2=0
    --> h : (i + k) % 2 = 0
    · simp [H h]
    --> h : ¬(i + k) % 2 = 0
    · rw [he, ex_odd _ _ _ (by omega), zero_mul]
  refine mul_eq_zero_of_right _ (sum_eq_zero fun t _ => z _ _ _ _ _ fun _ => sum_eq_zero fun u _ => z _ _ _ _ _ fun _ =>
    sum_eq_zero fun v _ => z _ _ _ _ _ fun _ => sum_eq_zero fun w _ => z _ _ _ _ _ fun _ => ?_)
  --> t : ℕ;  x✝⁷ : t ∈ range (pI a + pI b + 1);  x✝⁶ : (pI a + pI b + t) % 2 = 0;  u : ℕ
  --> x✝⁵ : u ∈ range (pJ a + pJ b + 1);  x✝⁴ : (pJ a + pJ b + u) % 2 = 0;  v : ℕ
  --> x✝³ : v ∈ range (pI c + pI d + 1);  x✝² : (pI c + pI d + v) % 2 = 0;  w : ℕ
  --> x✝¹ : w ∈ range (pJ c + pJ d + 1);  x✝ : (pJ c + pJ d + w) % 2 = 0  ⊢ (long)
  have : (t+v)%2=1 ∨ (u+w)%2=1 := by unfold ppar cls at h; /-> h : ¬pI d % 2 + 2 * (pJ d % 2) = (pI a + pI b + pI c) % 2 + 2 * ((pJ a + pJ b + pJ c) % 2) -/ omega
  rcases this with h|h <;> simp [dz_odd h]
def cmb (n : ℕ) (c : ℕ → ℝ) (u : ℕ → Space → ℝ) : Space → ℝ := fun x => ∑ i ∈ range n, c i*u i x
lemma cmb_trial {n c u} (h : ∀ i<n, Trial (u i)) : Trial (cmb n c u) :=
  Trial.sum _ fun i hi => (h i (mem_range.1 hi)).const_mul _
variable {f g h k : Space → ℝ} {kd : ℕ}
lemma W4_l : W4 kd f g h k = W4 kd g f h k := by simp only [W4, mul_comm (f _)]
lemma W4_r : W4 kd f g h k = W4 kd f g k h := by simp only [W4, mul_comm (h _)]
lemma W4_int (hf : Trial f) (hg : Trial g) (hh : Trial h) (hk : Trial k) :
    Integrable fun p : Space × Space => f p.1*g p.1*(h p.2*k p.2)*Kern kd (p.1-p.2) :=
  (HermiteGaussian.integrable_pair (Kern_w kd) (hf.mul hg).rapid (hh.mul hk).rapid).congr (.of_forall fun _ => mul_comm _ _)
lemma W4_s (hf : Trial f) (hg : Trial g) (hh : Trial h) (hk : Trial k) : W4 kd f g h k = W4 kd h k f g := by
  unfold W4; rw [integral_integral_swap (W4_int hf hg hh hk)]
  --> ⊢ ∫ (y : Space) (x : Space), f x * g x * (h y * k y) * Kern kd (x - y) = ∫ (x : Space) (y : Space), h x * k x * (f y * g y) * Kern kd (x - y)
  congr 1; ext x; congr 1; ext y; simp only [Kern, norm_sub_rev x y]; /-> x y : Space  ⊢ (f y * g y * (h x * k x) * if kd = 0 then ∑ j ∈ range KN, kc j * Real.exp (-|ka j| * ‖y - x‖ ^ 2) else 1 / ‖y - x‖) = h x * k x * (f y * g y) * if kd = 0 then ∑ x_1 ∈ range KN, kc x_1 * Real.exp (-|ka x_1| * ‖y - x‖ ^ 2) else 1 / ‖y - x‖ -/ ring
lemma W4_c {n c u} (hf : Trial f) (hg : Trial g) (hh : Trial h) (hu : ∀ i, Trial (u i)) :
    W4 kd f g h (cmb n c u) = ∑ i ∈ range n, c i*W4 kd f g h (u i) := by
  have := interaction_sum_sum (ρ := fun _ x => f x*g x) (σ := fun i x => h x*u i x) (Kern_w kd) (range 1) (range n) (fun _ => 1) c
    (fun _ _ => by fun_prop) (fun i _ => by have := hu i; /-> i : ℕ;  x✝ : i ∈ range n;  this : Trial (u i)  ⊢ Rapid fun x => h x * u i x -/ fun_prop)
  --> this : ∫ (x : Space) (y : Space), ((∑ i ∈ range 1, 1 * (f x * g x)) * ∑ j ∈ range n, c j * (h y * u j y)) * Kern kd (x - y) = ∑ i ∈ range 1, 1 * ∑ j ∈ range n, c j * ∫ (x : Space) (y : Space), f x * g x * (h y * u j y) * Kern kd (x - y)
  simp only [sum_range_one, one_mul] at this
  --> this : ∫ (x : Space) (y : Space), (f x * g x * ∑ j ∈ range n, c j * (h y * u j y)) * Kern kd (x - y) = …
  simp only [W4, ← this, cmb, mul_sum _ _ (h _), mul_left_comm (h _)]
lemma pk_sym (H : GA.Facts) (F : ℕ → ℕ → ℝ) (hF : ∀ a b, F a b = F b a) {a b} (ha : a<162) (hb : b<162) :
    F (pa (pk a b)) (pb (pk a b)) = F a b := by
  rcases H.1 a ha b hb with ⟨h,k⟩|⟨h,k⟩ <;> rw [h,k]; /-> h : pa (pk a b) = b;  k : pb (pk a b) = a  ⊢ F b a = F a b -/ exact hF _ _
end X
end
end

-- Module OI
def OI.Facts : Prop :=
  (∀ «r» : ℕ, «r» < (6 : ℕ) → (((0 : ℝ) < (Numerics.«cc» «r»)) ∧ (∀ «i» : ℕ, «i» < (Numerics.«fm» «r») → (∀ «t» : ℕ, «t» < (Numerics.«flen» ((Numerics.«bo» «r») + «i»)) → ((Numerics.«prun» (Numerics.«fidx» ((Numerics.«bo» «r») + «i») «t»)) = «r»))))) ∧
  (∀ «s» : ℕ, «s» < … (the rest restates the numerics in Lean)
section
noncomputable section
namespace X
open QM Finset Numerics
macro "isplit" loc:(Lean.Parser.Tactic.location)? : tactic => `(tactic| simp (disch := fun_prop) only [integral_add, integral_sub, integral_finsetSum, integral_const_mul, integral_div, integral_neg] $[$loc]?)
lemma ua_pos (j) : 0<ua j := Real.exp_pos _
def Uu (r : ℕ) := cmb (un r) (fun j => uc (ulo r+j)) fun j => gs (ua (ulo r+j)) (uz (ulo r+j))
@[fun_prop] lemma Uu_trial (r) : Trial (Uu r) := cmb_trial fun _ _ => gs_trial (ua_pos _) _
lemma sq_tri (f : ℕ → ℝ) (n) : (∑ j ∈ range n, f j)^2 = ∑ j ∈ range n, ∑ k ∈ range (j+1), (if j=k then 1 else 2)*(f j*f k) := by
  induction n with
  | zero => simp
  | succ n ih =>
    rw [sum_range_succ, sum_range_succ, ← ih, sum_range_succ]
    rw [sum_congr rfl fun k hk => (by rw [if_neg (mem_range.1 hk).ne'] : (if n=k then 1 else 2)*(f n*f k) = 2*(f n*f k))]
    simp [← mul_sum]; ring
lemma mom_eq (r q s t i j v) (hq : q<3) : ∫ x, Uu r x^q*Gp s t i j v x = dz i*dz j*mom r q s t (i/2+j/2) v := by
  have g1 (j z) := gs_trial (ua_pos j) z
  --> g1 : ∀ (j : ℕ) (z : ℝ), Trial (gs (ua j) z)
  have p2 (j k) : 0<u2a j k := add_pos (ua_pos j) (ua_pos k)
  have g2 (j k z) := gs_trial (p2 j k) z
  --> g2 : ∀ (j k : ℕ) (z : ℝ), Trial (gs (u2a j k) z)
  interval_cases q
  --> hq : 0 < 3
  --> ⊢ ∫ (x : Space), Uu r x ^ 0 * Gp s t i j v x = dz i * dz j * mom r 0 s t (i / 2 + j / 2) v
  · simpa [mom, gs] using gs_int le_rfl 0 s t i j v
  --> hq : 1 < 3
  --> ⊢ ∫ (x : Space), Uu r x ^ 1 * Gp s t i j v x = dz i * dz j * mom r 1 s t (i / 2 + j / 2) v
  · simp only [pow_one, Uu, cmb, sum_mul, mul_assoc (uc _)]
    --> ⊢ ∫ (x : Space), ∑ x_1 ∈ range (un r), uc (ulo r + x_1) * (gs (ua (ulo r + x_1)) (uz (ulo r + x_1)) x * Gp s t i j v x) = …
    rw [integral_finsetSum _ fun j _ => ((g1 _ _).mul (Gp_trial ..)).integrable.const_mul _]
    --> ⊢ ∑ i_1 ∈ range (un r), ∫ (a : Space), uc (ulo r + i_1) * (gs (ua (ulo r + i_1)) (uz (ulo r + i_1)) a * Gp s t i j v a) = …
    simp [mom, integral_const_mul, gs_int (ua_pos _).le, mul_sum]
    --> ⊢ ∑ x ∈ range (un r), uc (ulo r + x) * (dz i * dz j * (pic * mom1 (sp s t) (sP s t) (ua (ulo r + x)) (uz (ulo r + x)) (i / 2 + j / 2) v)) = ∑ i_1 ∈ range (un r), dz i * dz j * (pic * (uc (ulo r + i_1) * mom1 (sp s t) (sP s t) (ua (ulo r + i_1)) (uz (ulo r + i_1)) (i / 2 + j / 2) v))
    exact sum_congr rfl fun _ _ => by ring
  --> hq : 2 < 3
  --> ⊢ ∫ (x : Space), Uu r x ^ 2 * Gp s t i j v x = dz i * dz j * mom r 2 s t (i / 2 + j / 2) v
  · have this (x) : Uu r x^2 = ∑ j ∈ range (un r), ∑ k ∈ range (j+1), u2c (ulo r+j) (ulo r+k)*gs (u2a (ulo r+j) (ulo r+k)) (u2z (ulo r+j) (ulo r+k)) x := by
      rw [Uu, cmb, sq_tri]
      --> ⊢ ∑ j ∈ range (un r), ∑ k ∈ range (j + 1), (if j = k then 1 else 2) * (uc (ulo r + j) * gs (ua (ulo r + j)) (uz (ulo r + j)) x * (uc (ulo r + k) * gs (ua (ulo r + k)) (uz (ulo r + k)) x)) = …
      refine sum_congr rfl fun j _ => sum_congr rfl fun k _ => ?_
      --> x✝¹ : j ∈ range (un r);  k : ℕ;  x✝ : k ∈ range (j + 1)
      --> ⊢ (if j = k then 1 else 2) * (uc (ulo r + j) * gs (ua (ulo r + j)) (uz (ulo r + j)) x * (uc (ulo r + k) * gs (ua (ulo r + k)) (uz (ulo r + k)) x)) = u2c (ulo r + j) (ulo r + k) * gs (u2a (ulo r + j) (ulo r + k)) (u2z (ulo r + j) (ulo r + k)) x
      rw [mul_mul_mul_comm, gs_mul (p2 _ _)]; simp only [u2c, u2a, u2z, add_right_inj]; ring
    have I (j' k z c) := ((g2 j' k z).mul (Gp_trial s t i j v)).integrable.const_mul c
    --> I : ∀ (j' k : ℕ) (z c : ℝ), Integrable (fun x => c * (gs (u2a j' k) z x * Gp s t i j v x)) volume
    simp only [this, sum_mul, mul_assoc (u2c _ _)]
    --> ⊢ ∫ (x : Space), ∑ x_1 ∈ range (un r), ∑ x_2 ∈ range (x_1 + 1), u2c (ulo r + x_1) (ulo r + x_2) * (gs (u2a (ulo r + x_1) (ulo r + x_2)) (u2z (ulo r + x_1) (ulo r + x_2)) x * Gp s t i j v x) = …
    rw [integral_finsetSum _ fun j _ => integrable_finsetSum _ fun _ _ => I ..]
    --> ⊢ ∑ i_1 ∈ range (un r), ∫ (a : Space), ∑ i_2 ∈ range (i_1 + 1), u2c (ulo r + i_1) (ulo r + i_2) * (gs (u2a (ulo r + i_1) (ulo r + i_2)) (u2z (ulo r + i_1) (ulo r + i_2)) a * Gp s t i j v a) = …
    simp [mom, mul_sum]
    --> ⊢ … = ∑ x ∈ range (un r), ∑ i_1 ∈ range (x + 1), dz i * dz j * (pic * (u2c (ulo r + x) (ulo r + i_1) * mom1 (sp s t) (sP s t) (u2a (ulo r + x) (ulo r + i_1)) (u2z (ulo r + x) (ulo r + i_1)) (i / 2 + j / 2) v))
    refine sum_congr rfl fun _ _ => ?_
    --> x✝ : x✝¹ ∈ range (un r)
    --> ⊢ ∫ (a : Space), ∑ i_1 ∈ range (x✝¹ + 1), u2c (ulo r + x✝¹) (ulo r + i_1) * (gs (u2a (ulo r + x✝¹) (ulo r + i_1)) (u2z (ulo r + x✝¹) (ulo r + i_1)) a * Gp s t i j v a) = ∑ i_1 ∈ range (x✝¹ + 1), dz i * dz j * (pic * (u2c (ulo r + x✝¹) (ulo r + i_1) * mom1 (sp s t) (sP s t) (u2a (ulo r + x✝¹) (ulo r + i_1)) (u2z (ulo r + x✝¹) (ulo r + i_1)) (i / 2 + j / 2) v))
    rw [integral_finsetSum _ fun j _ => I ..]
    --> ⊢ ∑ i_1 ∈ range (x✝¹ + 1), ∫ (a : Space), … = …
    exact sum_congr rfl fun _ _ => by rw [integral_const_mul, gs_int (p2 _ _).le]; /-> x✝² : x✝³ ∈ range (un r);  x✝ : x✝¹ ∈ range (x✝³ + 1)  ⊢ u2c (ulo r + x✝³) (ulo r + x✝¹) * (dz i * dz j * (pic * mom1 (sp s t) (sP s t) (u2a (ulo r + x✝³) (ulo r + x✝¹)) (u2z (ulo r + x✝³) (ulo r + x✝¹)) (i / 2 + j / 2) v)) = dz i * dz j * (pic * (u2c (ulo r + x✝³) (ulo r + x✝¹) * mom1 (sp s t) (sP s t) (u2a (ulo r + x✝³) (ulo r + x✝¹)) (u2z (ulo r + x✝³) (ulo r + x✝¹)) (i / 2 + j / 2) v)) -/ ring
lemma sP_comm (s t) : sP s t = sP t s := by simp only [sP, add_comm]
lemma momG_eq (r q s t u v) : momG r q (min s t) (max s t) u v = mom r q s t u v := by
  have this (s t) : momG r q s t u v = mom r q s t u v := by
    simp only [momG]; split_ifs with h; simp only [momT, h]; /-> h : ¬(mkey (mptr r q s t + u * (mwid s t q + 1 - u) + v) 0 = r ∧ mkey (mptr r q s t + u * (mwid s t q + 1 - u) + v) 1 = q ∧ mkey (mptr r q s t + u * (mwid s t q + 1 - u) + v) 2 = s ∧ mkey (mptr r q s t + u * (mwid s t q + 1 - u) + v) 3 = t ∧ mkey (mptr r q s t + u * (mwid s t q + 1 - u) + v) 4 = u ∧ mkey (mptr r q s t + u * (mwid s t q + 1 - u) + v) 5 = v)  ⊢ mom r q s t u v = mom r q s t u v -/ rfl
  rw [this]; rcases le_total s t with h|h <;> simp [h]
  --> h : t ≤ s  ⊢ mom r q t s u v = mom r q s t u v
  simp only [mom, sP_comm t s, sp, add_comm (ea t)]
lemma ipot_eq (r q s t i j k i' j' k') (hq : q<3) : ipot r q s t (i+i') (j+j') k k' = ∫ x, Uu r x^q*(Gt s i j k x*Gt t i' j' k' x) := by
  have : Tempered fun x => Uu r x^q := (Uu_trial r).tempered.pow _
  have e (V : Space → ℝ) (hV : Tempered V) : ∫ x, V x*(Gt s i j k x*Gt t i' j' k' x) = sK s t * ∑ a ∈ range (k+1), bino k a * (sP s t - ez s)^(k-a) * ∑ b ∈ range (k'+1),
      bino k' b * (sP s t - ez t)^(k'-b) * ∫ x, V x*Gp s t (i+i') (j+j') (a+b) x := by
    simp only [Gt_mul, mul_sum, mul_left_comm (V _)]; /-> ⊢ ∫ (x : Space), ∑ x_1 ∈ range (k + 1), ∑ x_2 ∈ range (k' + 1), sK s t * (bino k x_1 * (sP s t - ez s) ^ (k - x_1) * (bino k' x_2 * (sP s t - ez t) ^ (k' - x_2) * (V x * Gp s t (i + i') (j + j') (x_1 + x_2) x))) = ∑ x ∈ range (k + 1), ∑ i_1 ∈ range (k' + 1), sK s t * (bino k x * (sP s t - ez s) ^ (k - x) * (bino k' i_1 * (sP s t - ez t) ^ (k' - i_1) * ∫ (x_1 : Space), V x_1 * Gp s t (i + i') (j + j') (x + i_1) x_1)) -/ isplit
  rw [e _ this]; simp only [mom_eq _ _ _ _ _ _ _ hq, ipot, momG_eq, dpw, sP_comm t s]
  split_ifs with h
  --> h : (i + i') % 2 = 1 ∨ (j + j') % 2 = 1
  --> ⊢ 0 = sK s t * ∑ x ∈ range (k + 1), bino k x * (sP s t - ez s) ^ (k - x) * ∑ x_1 ∈ range (k' + 1), bino k' x_1 * (sP s t - ez t) ^ (k' - x_1) * (dz (i + i') * dz (j + j') * mom r q s t ((i + i') / 2 + (j + j') / 2) (x + x_1))
  · rcases h with h|h <;> simp [dz_odd h]
  --> h : ¬((i + i') % 2 = 1 ∨ (j + j') % 2 = 1)  ⊢ (long)
  · simp only [mul_sum]; exact sum_congr rfl fun _ _ => sum_congr rfl fun _ _ => by ring
def ip (f g : Space → ℝ) := ∫ x, f x*g x
lemma ip_comm (f g) : ip f g = ip g f := by simp only [ip, mul_comm]
lemma ip_cmb {n c u g} (hu : ∀ i<n, Trial (u i)) (hg : Trial g) : ip (cmb n c u) g = ∑ i ∈ range n, c i*ip (u i) g := by
  simp only [ip, cmb, sum_mul, mul_assoc]
  rw [integral_finsetSum _ fun i hi => ((hu i (mem_range.1 hi)).mul hg).integrable.const_mul _]; simp only [integral_const_mul]
lemma ip_cc {n m c d u v} (hu : ∀ i, Trial (u i)) (hv : ∀ i, Trial (v i)) :
    ip (cmb n c u) (cmb m d v) = ∑ i ∈ range n, ∑ j ∈ range m, c i*ip (u i) (v j)*d j :=
  integral_sum_mul_sum _ _ _ _ fun i _ j _ => ((hu i).mul (hv j)).integrable
def Pr (p : ℕ) := Gt (sh p) (pI p) (pJ p) (pK p)
def Lw (p w : ℕ) := Gt (sh p) (lI p w) (lJ p w) (lK p w)
def AP (p : ℕ) (x : Space) := ∑ w ∈ range 7, lc p w*Lw p w x + Uu (prun p) x*Pr p x
@[fun_prop] lemma Pr_trial (p) : Trial (Pr p) := Gt_trial ..
@[fun_prop] lemma Lw_trial (p w) : Trial (Lw p w) := Gt_trial ..
@[fun_prop] lemma AP_trial (p) : Trial (AP p) := by unfold AP; /-> ⊢ Trial fun x => ∑ w ∈ range 7, lc p w * Lw p w x + Uu (prun p) x * Pr p x -/ fun_prop
lemma lc_skip (p w) (x : ℝ) : (if w>3 ∧ (if w=4 then pI p else if w=5 then pJ p else pK p)<2 then 0 else lc p w*x) = lc p w*x := by
  rw [ite_eq_right_iff]; rintro ⟨a,b⟩
  --> a : w > 3;  b : (if w = 4 then pI p else if w = 5 then pJ p else pK p) < 2  ⊢ 0 = lc p w * x
  have : ∀ n<2, dn n = 0 := by intro n h; /-> n : ℕ;  h : n < 2 -/ interval_cases n <;> simp [dn]
  simp [lc, lcf, this _ b, show w≠0 by omega, show ¬w<4 by omega]
lemma AP_ip (p) {g} (hg : Trial g) : ip (AP p) g = ∑ w ∈ range 7, lc p w*ip (Lw p w) g + ip (fun x => Uu (prun p) x*Pr p x) g := by
  simp only [ip, AP, add_mul, sum_mul, mul_assoc]; /-> ⊢ ∫ (x : Space), ∑ x_1 ∈ range 7, lc p x_1 * (Lw p x_1 x * g x) + Uu (prun p) x * (Pr p x * g x) = (∑ w ∈ range 7, lc p w * ∫ (x : Space), Lw p w x * g x) + ∫ (x : Space), Uu (prun p) x * (Pr p x * g x) -/ isplit
lemma lip_eq (p q t i j k) (hq : q<2) : lip p q t i j k = (ip (AP p) fun x => Uu (prun p) x^q*Gt t i j k x)+
    if q=0 then 0 else ipA (prun p) (sh p) t (pI p+i) (pJ p+j) (pK p) k-ipot (prun p) 2 (sh p) t (pI p+i) (pJ p+j) (pK p) k := by
  rw [AP_ip _ ((Gt_trial ..).tempered_mul ((Uu_trial _).tempered.pow _)), add_assoc]
  --> ⊢ lip p q t i j k = (∑ w ∈ range 7, lc p w * ip (Lw p w) …) + ((ip (fun x => Uu (prun p) x * Pr p x) fun x => Uu (prun p) x ^ q * Gt t i j k x) + …)
  have : (ip (fun x => Uu (prun p) x*Pr p x) fun x => Uu (prun p) x^q*Gt t i j k x) = ipot (prun p) (q+1) (sh p) t (pI p+i) (pJ p+j) (pK p) k := by
    rw [ipot_eq _ _ _ _ _ _ _ _ _ _ (by omega), ip, Pr]; congr 1; ext x; /-> x : Space  ⊢ Uu (prun p) x * Gt (sh p) (pI p) (pJ p) (pK p) x * (Uu (prun p) x ^ q * Gt t i j k x) = Uu (prun p) x ^ (q + 1) * (Gt (sh p) (pI p) (pJ p) (pK p) x * Gt t i j k x) -/ ring
  rw [this, lip]; congr 1
  --> ⊢ (∑ w ∈ range 7, if w > 3 ∧ (if w = 4 then pI p else if w = 5 then pJ p else pK p) < 2 then 0 else lc p w * ipot (prun p) q (sh p) t (lI p w + i) (lJ p w + j) (lK p w) k) = ∑ w ∈ range 7, …
  · simp (disch := omega) only [lc_skip, ipot_eq, ip, Lw]; /-> ⊢ ∑ x ∈ range 7, lc p x * ∫ (x_1 : Space), Uu (prun p) x_1 ^ q * (Gt (sh p) (lI p x) (lJ p x) (lK p x) x_1 * Gt t i j k x_1) = ∑ w ∈ range 7, lc p w * ∫ (x : Space), Gt (sh p) (lI p w) (lJ p w) (lK p w) x * (Uu (prun p) x ^ q * Gt t i j k x) -/ simp only [mul_left_comm (_^q)]
  --> ⊢ (if q = 0 then ipot (prun p) 1 (sh p) t (pI p + i) (pJ p + j) (pK p) k else …) = ipot (prun p) (q + 1) (sh p) t (pI p + i) (pJ p + j) (pK p) k + if q = 0 then 0 else ipA (prun p) (sh p) t (pI p + i) (pJ p + j) (pK p) k - …
  · interval_cases q <;> simp
def er2 (p q : ℕ) := ipA (prun p) (sh p) (sh q) (pI p+pI q) (pJ p+pJ q) (pK p) (pK q)-ipot (prun p) 2 (sh p) (sh q) (pI p+pI q) (pJ p+pJ q) (pK p) (pK q)
lemma asum {n} {c f g e : ℕ → ℝ} (h : ∀ i, |f i-g i| ≤ e i) : |∑ i ∈ range n, c i*f i-∑ i ∈ range n, c i*g i| ≤ ∑ i ∈ range n, |c i| *e i := by
  rw [← sum_sub_distrib]; refine (abs_sum_le_sum_abs ..).trans (sum_le_sum fun i _ => ?_)
  rw [← mul_sub, abs_mul]; gcongr; exact h i
lemma momA_le (H : OI.Facts) (r s t u v) (st : s ≤ t) : |momA r s t u v-momG r 2 s t u v| ≤ |mtol s t| := by
  unfold momA; split_ifs with h; swap; /-> h : ¬(r = 5 ∧ S0 ≤ s ∧ t < NS ∧ v < mwid s t 2 - 2 * u)  ⊢ |momG r 2 s t u v - momG r 2 s t u v| ≤ |mtol s t| -/ simp
  --> h : r = 5 ∧ S0 ≤ s ∧ t < NS ∧ v < mwid s t 2 - 2 * u  ⊢ |md s t u v - momG r 2 s t u v| ≤ |mtol s t|
  obtain ⟨rfl,a,b,c⟩ := h
  --> a : S0 ≤ s;  b : t < NS;  c : v < mwid s t 2 - 2 * u  ⊢ |md s t u v - momG 5 2 s t u v| ≤ |mtol s t|
  refine le_trans ?_ (((H.2.1 s (by omega)).resolve_left (by omega) t b).resolve_left (by omega))
  --> ⊢ |md s t u v - momG 5 2 s t u v| ≤ mchk s t
  have e := momG_eq 5 2 s t u v; rw [min_eq_left st, max_eq_right st] at e
  --> e : momG 5 2 s t u v = mom 5 2 s t u v
  simp only [mchk]
  refine le_trans ?_ (single_le_sum (fun _ _ => sum_nonneg fun _ _ => abs_nonneg _) (mem_range.2 (by omega : u < mwid s t 2)))
  refine le_trans (le_of_eq ?_) (single_le_sum (fun _ _ => abs_nonneg _) (mem_range.2 c))
  rw [e]; simp only [mom, two_ne_zero, OfNat.ofNat_ne_one, if_false]; congr 3
  refine sum_congr rfl fun j _ => sum_congr rfl fun k hk => ?_
  --> j : ℕ;  x✝ : j ∈ range (un 5);  k : ℕ;  hk : k ∈ range (j + 1)  ⊢ (long)
  simp only [mem_range.1 hk, if_true, mom1, pw, ← mul_neg, neg_sub]; ring
lemma er2_le (H : OI.Facts) {p q} (hp : p<NP) (hq : q<NP) : |er2 p q| ≤ dd p*dd q := by
  have A := H.2.2.2.1
  --> A : ∀ p < NP, 0 ≤ dd p ∧ ∀ q < NP, sh p < S0 ∨ sh q < S0 ∨ ipE (sh p) (sh q) (pI p + pI q) (pJ p + pJ q) (pK p) (pK q) ≤ dd p * dd q
  have z := mul_nonneg (A p hp).1 (A q hq).1
  --> z : 0 ≤ dd p * dd q
  unfold er2 ipA ipot; split_ifs; /-> h✝ : (pI p + pI q) % 2 = 1 ∨ (pJ p + pJ q) % 2 = 1  ⊢ |0 - 0| ≤ dd p * dd q -/ simpa
  --> h✝ : ¬((pI p + pI q) % 2 = 1 ∨ (pJ p + pJ q) % 2 = 1)  ⊢ (long)
  rcases (by have := (A p hp).2 q hq; tauto : (sh p<S0 ∨ sh q<S0) ∨ ipE (sh p) (sh q) (pI p+pI q) (pJ p+pJ q) (pK p) (pK q) ≤ dd p*dd q) with h|h
  --> h : sh p < S0 ∨ sh q < S0  ⊢ (long)
  · have : ¬S0 ≤ min (sh p) (sh q) := by omega
    simpa only [momA, this, false_and, and_false, if_false, sub_self, abs_zero]
  --> h : ipE (sh p) (sh q) (pI p + pI q) (pJ p + pJ q) (pK p) (pK q) ≤ dd p * dd q  ⊢ (long)
  refine le_trans ?_ h
  rw [← mul_sub, abs_mul]
  exact mul_le_mul_of_nonneg_left (asum fun _ => asum fun _ => momA_le H _ _ _ _ _ min_le_max) (abs_nonneg _)
lemma XX0 (p q) : XX 0 p q = ip (Pr p) (Pr q) := by simp [XX, ipot_eq, ip, Pr]
lemma XX1 (p q) : XX 1 p q = ip (AP p) (Pr q) := by simp [XX, lip_eq, Pr]
lemma XX2 (p q) (h : prun p = prun q) : XX 2 p q = ip (AP p) (AP q)+er2 p q := by
  rw [ip_comm, AP_ip _ (AP_trial _)]
  --> ⊢ XX 2 p q = ∑ w ∈ range 7, lc q w * ip (Lw q w) (AP p) + ip (fun x => Uu (prun q) x * Pr q x) (AP p) + er2 p q
  simp only [XX, lc_skip]; /-> ⊢ (if 2 = 0 then ipot (prun p) 0 (sh p) (sh q) (pI p + pI q) (pJ p + pJ q) (pK p) (pK q) else if 2 = 1 then lip p 0 (sh q) (pI q) (pJ q) (pK q) else ∑ x ∈ range 7, lc q x * lip p 0 (sh q) (lI q x) (lJ q x) (lK q x) + lip p 1 (sh q) (pI q) (pJ q) (pK q)) = … -/ simp [lip_eq, Pr, Lw, h, ip_comm (AP p), er2, add_assoc]
lemma XG_eq (w p q) : XG w p q = XX w p q := by
  unfold XG; split_ifs with h k
  --> h : 0 < w ∧ B0 ≤ p ∧ (w = 1 ∨ B0 ≤ q)  ⊢ XB (w - 1) (p - B0) q = XX w p q
  · rw [XB, if_pos (by omega)]; /-> ⊢ XX (w - 1 + 1) (B0 + (p - B0)) q = XX w p q -/ congr 1 <;> omega
  --> h : ¬(0 < w ∧ B0 ≤ p ∧ (w = 1 ∨ B0 ≤ q));  k : 0 < w ∧ xo p ≤ q ∧ prun p < 5 ∧ prun q = prun p
  --> ⊢ XA (w - 1) p (q - xo p) = XX w p q
  · rw [XA, Nat.add_sub_cancel' k.2.1, if_pos k.2.2]; congr 1; /-> ⊢ w - 1 + 1 = w -/ omega
  --> h : ¬(0 < w ∧ B0 ≤ p ∧ (w = 1 ∨ B0 ≤ q));  k : ¬(0 < w ∧ xo p ≤ q ∧ prun p < 5 ∧ prun q = prun p)
  --> ⊢ XX w p q = XX w p q
  · rfl
def Fn (i : ℕ) := cmb (flen i) (fval i) fun t => Pr (fidx i t)
def AF (i : ℕ) := cmb (flen i) (fval i) fun t => AP (fidx i t)
@[fun_prop] lemma Fn_trial (p) : Trial (Fn p) := cmb_trial fun _ _ => Pr_trial _
@[fun_prop] lemma AF_trial (p) : Trial (AF p) := cmb_trial fun _ _ => AP_trial _
lemma bil_eq (w i j) : bil w i j = ∑ s ∈ range (flen i), ∑ t ∈ range (flen j), fval i s*XX w (fidx i s) (fidx j t)*fval j t := by
  refine sum_congr rfl fun s _ => ?_
  --> s : ℕ;  x✝ : s ∈ range (flen i)
  --> ⊢ (fval i s * if yn w (fidx i s) j = 1 then YT w (fidx i s) j else YY w j (fidx i s)) = …
  simp +contextual only [YT, if_true, ite_self, YY, XG_eq, mul_sum]
  --> ⊢ ∑ i_1 ∈ range (flen j), fval i s * (fval j i_1 * XX w (fidx i s) (fidx j i_1)) = …
  exact sum_congr rfl fun _ _ => by ring
lemma bil0 (i j) : bil 0 i j = ip (Fn i) (Fn j) := by
  rw [bil_eq, Fn, Fn, ip_cc (fun _ => Pr_trial _) fun _ => Pr_trial _]; /-> ⊢ ∑ s ∈ range (flen i), ∑ t ∈ range (flen j), fval i s * XX 0 (fidx i s) (fidx j t) * fval j t = ∑ i_1 ∈ range (flen i), ∑ j_1 ∈ range (flen j), fval i i_1 * ip (Pr (fidx i i_1)) (Pr (fidx j j_1)) * fval j j_1 -/ simp only [XX0]
lemma bil1 (i j) : bil 1 i j = ip (AF i) (Fn j) := by
  rw [bil_eq, AF, Fn, ip_cc (fun _ => AP_trial _) fun _ => Pr_trial _]; /-> ⊢ ∑ s ∈ range (flen i), ∑ t ∈ range (flen j), fval i s * XX 1 (fidx i s) (fidx j t) * fval j t = ∑ i_1 ∈ range (flen i), ∑ j_1 ∈ range (flen j), fval i i_1 * ip (AP (fidx i i_1)) (Pr (fidx j j_1)) * fval j j_1 -/ simp only [XX1]
def kf (f g : Space → ℝ) := form₁ (fun _ => 0) f g
def qf (r : ℕ) (f g : Space → ℝ) := tt r*kf f g+(∫ x, Uu r x*(f x*g x))+kk r*ip f g
lemma kf_eq {f g} (hf : Trial f) (hg : Trial g) : kf f g = ∑ k, (∫ x, pd (unit k) f x*pd (unit k) g x)/2 := by
  rw [kf, form₁_eq (by fun_prop) hf hg]; simp
lemma kf_Gt (s i j k) {f} (hf : Trial f) : kf (Gt s i j k) f = -(∫ x, lap (Gt s i j k) x*f x)/2 := by
  have := trial_lap_gto (A:=ax (ez s)) (l:=![i,j,k]) (ea_pos s)
  --> this : Trial (lap (gto (ea s) (ax (ez s)) ![i, j, k]))
  change Trial (lap (Gt s i j k)) at this
  rw [kf, green₁ (h := fun x => -lap (Gt s i j k) x/2) [] (by fun_prop) (Gt_trial ..) hf (this.neg.div_const 2).weight
    (fun x _ => by unfold Gt gto; simp only [nsq]; fun_prop) (by simp)]
  --> ⊢ ∫ (x : Space), -lap (Gt s i j k) x / 2 * f x = (-∫ (x : Space), lap (Gt s i j k) x * f x) / 2
  rw [← integral_neg, ← integral_div]; congr 1; ext x; /-> x : Space  ⊢ -lap (Gt s i j k) x / 2 * f x = -(lap (Gt s i j k) x * f x) / 2 -/ ring
lemma lap_Pr (r p x) : ∑ w ∈ range 7, lcf r p w*Lw p w x = -tt r/2*lap (Pr p) x+kk r*Pr p x := by
  simp only [Pr, Lw, Gt, lap_gto, sum_range_succ, Fin.sum_univ_three]
  simp [lcf, lI, lJ, lK, dn, gto, Fin.prod_univ_three]; ring
lemma lap_trial (p) : Trial (lap (Pr p)) := trial_lap_gto (ea_pos _)
lemma qf_Pr (p) {f} (hf : Trial f) : qf (prun p) (Pr p) f = ip (AP p) f := by
  have := lap_trial p
  --> this : Trial (lap (Pr p))
  rw [qf, show kf (Pr p) f = -(∫ x, lap (Pr p) x*f x)/2 from kf_Gt _ _ _ _ hf]
  --> ⊢ (tt (prun p) * ((-∫ (x : Space), lap (Pr p) x * f x) / 2) + ∫ (x : Space), Uu (prun p) x * (Pr p x * f x)) + kk (prun p) * ip (Pr p) f = ip (AP p) f
  simp only [ip, AP, lc, lap_Pr, add_mul, mul_assoc]
  --> ⊢ … + kk (prun p) * ∫ (x : Space), Pr p x * f x = ∫ (x : Space), -tt (prun p) / 2 * (lap (Pr p) x * f x) + kk (prun p) * (Pr p x * f x) + Uu (prun p) x * (Pr p x * f x)
  generalize lap (Pr p) = L at *
  --> L : Space → ℝ;  this : Trial L
  --> ⊢ (tt (prun p) * ((-∫ (x : Space), L x * f x) / 2) + …) + … = ∫ (x : Space), -tt (prun p) / 2 * (L x * f x) + kk (prun p) * (Pr p x * f x) + Uu (prun p) x * (Pr p x * f x)
  isplit; /-> ⊢ … = ((-tt (prun p) / 2 * ∫ (a : Space), L a * f a) + kk (prun p) * ∫ (a : Space), Pr p a * f a) + ∫ (a : Space), Uu (prun p) a * (Pr p a * f a) -/ ring
lemma qf_comm (r f g) : qf r f g = qf r g f := by
  simp only [qf, kf, form₁_comm (φ:=f), ip, mul_comm (f _)]
lemma qf_add (r) (c : ℝ) {f g h} (hf : Trial f) (hg : Trial g) (hh : Trial h) :
    qf r (fun x => f x+c*g x) h = qf r f h+c*qf r g h := by
  simp only [qf, kf]
  --> ⊢ (tt r * form₁ (fun x => 0) (fun x => f x + c * g x) h + ∫ (x : Space), Uu r x * ((f x + c * g x) * h x)) + kk r * ip (fun x => f x + c * g x) h = (tt r * form₁ (fun x => 0) f h + ∫ (x : Space), Uu r x * (f x * h x)) + kk r * ip f h + c * ((tt r * form₁ (fun x => 0) g h + ∫ (x : Space), Uu r x * (g x * h x)) + kk r * ip g h)
  rw [form₁_add (by fun_prop) hf (hg.const_mul c) hh, form₁_const_mul]
  --> ⊢ (tt r * (form₁ (fun x => 0) f h + c * form₁ (fun x => 0) g h) + …) + … = …
  simp only [ip, add_mul, mul_add, mul_assoc, mul_left_comm (Uu r _) c]; isplit; ring
lemma qf_cmb (r) {n c u g} (hu : ∀ i, Trial (u i)) (hg : Trial g) : qf r (cmb n c u) g = ∑ i ∈ range n, c i*qf r (u i) g := by
  induction n with
  --> ⊢ qf r (cmb 0 c u) g = ∑ i ∈ range 0, c i * qf r (u i) g
  | zero => unfold cmb; /-> ⊢ qf r (fun x => ∑ i ∈ range 0, c i * u i x) g = ∑ i ∈ range 0, c i * qf r (u i) g -/ simp [qf, kf, form₁, ip, pd]
  | succ n ih =>
    --> ih : qf r (cmb n c u) g = ∑ i ∈ range n, c i * qf r (u i) g
    --> ⊢ qf r (cmb (n + 1) c u) g = ∑ i ∈ range (n + 1), c i * qf r (u i) g
    rw [sum_range_succ, ← ih, ← qf_add _ _ (cmb_trial fun i _ => hu i) (hu n) hg]; unfold cmb; /-> ⊢ qf r (fun x => ∑ i ∈ range (n + 1), c i * u i x) g = qf r (fun x => ∑ i ∈ range n, c i * u i x + c n * u n x) g -/ simp only [sum_range_succ]
lemma qf_cc (r) {n c u} (hu : ∀ i, Trial (u i)) : qf r (cmb n c u) (cmb n c u) = quad n (fun i j => qf r (u i) (u j)) c := by
  rw [qf_cmb r hu (cmb_trial fun i _ => hu i)]
  --> ⊢ ∑ i ∈ range n, c i * qf r (u i) (cmb n c u) = quad n (fun i j => qf r (u i) (u j)) c
  refine sum_congr rfl fun i _ => ?_
  --> i : ℕ;  x✝ : i ∈ range n
  --> ⊢ c i * qf r (u i) (cmb n c u) = ∑ j ∈ range n, c i * (fun i j => qf r (u i) (u j)) i j * c j
  rw [qf_comm, qf_cmb r hu (hu i), mul_sum]; /-> ⊢ ∑ i_1 ∈ range n, c i * (c i_1 * qf r (u i_1) (u i)) = … -/ exact sum_congr rfl fun j _ => by rw [qf_comm]; /-> j : ℕ;  x✝ : j ∈ range n  ⊢ c i * (c j * qf r (u i) (u j)) = c i * (fun i j => qf r (u i) (u j)) i j * c j -/ ring
def rem (r : ℕ) (f : Space → ℝ) (ξ : ℕ → ℝ) (x : Space) := f x+(-1)*cmb (fm r) ξ (fun i => Fn (bo r+i)) x
lemma rem_trial (r ξ) {f} (hf : Trial f) : Trial (rem r f ξ) := hf.add ((cmb_trial fun _ _ => Fn_trial _).const_mul _)
lemma lehm (H : OI.Facts) {r} (hr : r<6) {f} (hf : Trial f) (ξ : ℕ → ℝ) :
    2*∑ i ∈ range (fm r), ξ i*ip (Fn (eo r+i)) f+quad (fm r) (Nm r) ξ + (qf r (rem r f ξ) (rem r f ξ)-cc r*ip (rem r f ξ) (rem r f ξ)) ≤ qf r f f := by
  obtain ⟨hc,hp⟩ := H.1 r hr
  --> hc : 0 < cc r;  hp : ∀ i < fm r, ∀ t < flen (bo r + i), prun (fidx (bo r + i) t) = r
  have F (o i) := Fn_trial (o+i); have A (o i) := AF_trial (o+i)
  --> F : ∀ (o i : ℕ), Trial (Fn (o + i));  A : ∀ (o i : ℕ), Trial (AF (o + i))
  have op {g} (hg : Trial g) : qf r (cmb (fm r) ξ fun i => Fn (bo r+i)) g = ip (cmb (fm r) ξ fun i => AF (bo r+i)) g := by
    rw [qf_cmb r (F _) hg, ip_cmb (fun i _ => A _ i) hg]
    --> ⊢ ∑ i ∈ range (fm r), ξ i * qf r (Fn (bo r + i)) g = ∑ i ∈ range (fm r), ξ i * ip (AF (bo r + i)) g
    refine sum_congr rfl fun i hi => congrArg _ ?_
    --> i : ℕ;  hi : i ∈ range (fm r)  ⊢ qf r (Fn (bo r + i)) g = ip (AF (bo r + i)) g
    rw [Fn, AF, qf_cmb r (fun _ => Pr_trial _) hg, ip_cmb (fun _ _ => AP_trial _) hg]
    --> ⊢ ∑ i_1 ∈ range (flen (bo r + i)), fval (bo r + i) i_1 * qf r (Pr (fidx (bo r + i) i_1)) g = ∑ i_1 ∈ range (flen (bo r + i)), fval (bo r + i) i_1 * ip (AP (fidx (bo r + i) i_1)) g
    exact sum_congr rfl fun t ht => by rw [← qf_Pr _ hg, hp i (mem_range.1 hi) t (mem_range.1 ht)]
  rw [← ip_cmb (fun i _ => F _ i) hf]
  --> ⊢ 2 * ip (cmb (fm r) ξ fun i => Fn (eo r + i)) f + quad (fm r) (Nm r) ξ + … ≤ qf r f f
  have hg := rem_trial r ξ hf
  --> hg : Trial (rem r f ξ)
  unfold rem at *
  --> hg : Trial fun x => f x + -1 * cmb (fm r) ξ (fun i => Fn (bo r + i)) x
  --> ⊢ … + ((qf r (fun x => f x + -1 * cmb (fm r) ξ (fun i => Fn (bo r + i)) x) fun x => f x + -1 * cmb (fm r) ξ (fun i => Fn (bo r + i)) x) - cc r * ip (fun x => f x + -1 * cmb (fm r) ξ (fun i => Fn (bo r + i)) x) fun x => f x + -1 * cmb (fm r) ξ (fun i => Fn (bo r + i)) x) ≤ qf r f f
  have hb : Trial (cmb (fm r) ξ fun i => Fn (bo r+i)) := cmb_trial fun i _ => F _ i
  set b := cmb (fm r) ξ fun i => Fn (bo r+i) with db
  --> ⊢ … + ((qf r (fun x => f x + -1 * b x) fun x => f x + -1 * b x) - cc r * ip (fun x => f x + -1 * b x) fun x => f x + -1 * b x) ≤ qf r f f
  set a := cmb (fm r) ξ fun i => AF (bo r+i) with da
  set e := cmb (fm r) ξ fun i => Fn (eo r+i) with de
  --> ⊢ 2 * ip e f + quad (fm r) (Nm r) ξ + … ≤ qf r f f
  have ha : Trial a := cmb_trial fun i _ => A _ i
  have he' : Trial e := cmb_trial fun i _ => F _ i
  have Q0 : quad (fm r) (Nm r) ξ = quad (fm r) (Nm0 r) ξ-∑ i ∈ range (fm r), ∑ j ∈ range (fm r), (fe (bo r+i)^2*ξ i^2+fe (bo r+j)^2*ξ j^2)/2/cc r := by
    unfold Nm; rw [quad_sub, quad_diagonal]; congr 1
    --> ⊢ ∑ i ∈ range (fm r), ↑(fm r) * (pw (fe (bo r + i)) 2 / cc r) * ξ i ^ 2 = …
    simp only [← sum_div, sum_add_distrib, sum_const, card_range, nsmul_eq_mul, ← mul_sum, pw, mul_assoc, div_mul_eq_mul_div]; /-> ⊢ ↑(fm r) * ((∑ i ∈ range (fm r), fe (bo r + i) ^ 2 * ξ i ^ 2) / cc r) = (↑(fm r) * ∑ x ∈ range (fm r), fe (bo r + x) ^ 2 * ξ x ^ 2 + ↑(fm r) * ∑ x ∈ range (fm r), fe (bo r + x) ^ 2 * ξ x ^ 2) / 2 / cc r -/ ring
  have Q : quad (fm r) (Nm r) ξ ≤ ip a b-2*ip b e-(ip a a-2*ip a e+ip e e)/cc r := by
    rw [Q0, da,db,de, ip_cc (A _) (F _), ip_cc (A _) (F _), ip_cc (A _) (A _), ip_cc (F _) (F _), ip_cc (F _) (F _)]
    simp only [quad, mul_sum, ← sum_sub_distrib, ← sum_add_distrib, sum_div]
    refine sum_le_sum fun i hi => sum_le_sum fun j hj => ?_
    --> i : ℕ;  hi : i ∈ range (fm r);  j : ℕ;  hj : j ∈ range (fm r)
    --> ⊢ ξ i * Nm0 r i j * ξ j - (fe (bo r + i) ^ 2 * ξ i ^ 2 + fe (bo r + j) ^ 2 * ξ j ^ 2) / 2 / cc r ≤ ξ i * ip (AF (bo r + i)) (Fn (bo r + j)) * ξ j - 2 * (ξ i * ip (Fn (bo r + i)) (Fn (eo r + j)) * ξ j) - (ξ i * ip (AF (bo r + i)) (AF (bo r + j)) * ξ j - 2 * (ξ i * ip (AF (bo r + i)) (Fn (eo r + j)) * ξ j) + ξ i * ip (Fn (eo r + i)) (Fn (eo r + j)) * ξ j) / cc r
    have : |bil 2 (bo r+i) (bo r+j)-ip (AF (bo r+i)) (AF (bo r+j))| ≤ fe (bo r+i)*fe (bo r+j) := by
      rw [bil_eq, AF, AF, ip_cc (fun _ => AP_trial _) fun _ => AP_trial _]
      --> ⊢ |∑ s ∈ range (flen (bo r + i)), ∑ t ∈ range (flen (bo r + j)), fval (bo r + i) s * XX 2 (fidx (bo r + i) s) (fidx (bo r + j) t) * fval (bo r + j) t - ∑ i_1 ∈ range (flen (bo r + i)), ∑ j_1 ∈ range (flen (bo r + j)), fval (bo r + i) i_1 * ip (AP (fidx (bo r + i) i_1)) (AP (fidx (bo r + j) j_1)) * fval (bo r + j) j_1| ≤ fe (bo r + i) * fe (bo r + j)
      rw [fe, fe, sum_mul_sum]; simp only [← sum_sub_distrib]
      refine (abs_sum_le_sum_abs ..).trans (sum_le_sum fun s hs => (abs_sum_le_sum_abs ..).trans (sum_le_sum fun t ht => ?_))
      --> s : ℕ;  hs : s ∈ range (flen (bo r + i));  t : ℕ;  ht : t ∈ range (flen (bo r + j))
      --> ⊢ |… - fval (bo r + i) s * ip (AP (fidx (bo r + i) s)) (AP (fidx (bo r + j) t)) * fval (bo r + j) t| ≤ |fval (bo r + i) s| * dd (fidx (bo r + i) s) * (|fval (bo r + j) t| * dd (fidx (bo r + j) t))
      rw [mem_range] at *; rw [XX2 _ _ (by rw [hp i hi s hs, hp j hj t ht])]
      --> hi : i < fm r;  hj : j < fm r;  hs : s < flen (bo r + i);  ht : t < flen (bo r + j)
      --> ⊢ |fval (bo r + i) s * (… + er2 (fidx (bo r + i) s) (fidx (bo r + j) t)) * fval (bo r + j) t - fval (bo r + i) s * ip (AP (fidx (bo r + i) s)) (AP (fidx (bo r + j) t)) * fval (bo r + j) t| ≤ …
      have w := H.2.2.1.2 r hr
      --> w : bo r + fm r ≤ NF
      have := er2_le H (H.2.2.1.1 _ (by omega) s hs) (H.2.2.1.1 _ (by omega) t ht)
      --> this : |er2 (fidx (bo r + i) s) (fidx (bo r + j) t)| ≤ dd (fidx (bo r + i) s) * dd (fidx (bo r + j) t)
      rw [← sub_mul, ← mul_sub, add_sub_cancel_left, abs_mul, abs_mul]
      --> ⊢ |fval (bo r + i) s| * |…| * |fval (bo r + j) t| ≤ …
      linear_combination |fval (bo r+i) s| *|fval (bo r+j) t| *this
    simp only [Nm0, bil0, bil1]
    --> ⊢ ξ i * (ip (AF (bo r + i)) (Fn (bo r + j)) - 2 * ip (Fn (bo r + i)) (Fn (eo r + j)) - (bil 2 (bo r + i) (bo r + j) - 2 * ip (AF (bo r + i)) (Fn (eo r + j)) + ip (Fn (eo r + i)) (Fn (eo r + j))) / cc r) * ξ j - … ≤ …
    have K (e a b x y : ℝ) (h : |e| ≤ a*b) : -(x*y*e) ≤ (a^2*x^2+b^2*y^2)/2 := by
      obtain ⟨p,q⟩ := abs_le.1 h
      --> p : -(a * b) ≤ e;  q : e ≤ a * b
      rcases le_total 0 (x*y) with z|z
      --> z : 0 ≤ x * y
      · linarith [mul_le_mul_of_nonneg_left p z, sq_nonneg (a*x-b*y)]
      --> z : x * y ≤ 0
      · linarith [mul_le_mul_of_nonpos_left q z, sq_nonneg (a*x+b*y)]
    linear_combination div_le_div_of_nonneg_right (K _ _ _ (ξ i) (ξ j) this) hc.le
  clear_value a b e
  rw [qf_add _ _ hf hb hg, qf_comm r f, qf_add _ _ hf hb hf, op hf, op hg]
  --> ⊢ 2 * ip e f + quad (fm r) (Nm r) ξ + ((qf r f f + -1 * ip a f + -1 * ip a fun x => f x + -1 * b x) - …) ≤ qf r f f
  have : 0 ≤ ∫ x, (-(2*(e x*f x))-a x*b x+2*(b x*e x)+(a x*a x-2*(a x*e x)+e x*e x)/cc r+a x*f x+a x*(f x+(-1)*b x)+cc r*((f x+(-1)*b x)*(f x+(-1)*b x))) :=
    integral_nonneg fun x => (by positivity : 0 ≤ (a x-e x+cc r*(f x-b x))^2/cc r).trans_eq (by field_simp; /-> x : Space  ⊢ (a x - e x + cc r * (f x - b x)) ^ 2 = cc r * (-(e x * f x * 2) - a x * b x + e x * b x * 2) + (a x * (a x - e x * 2) + e x ^ 2) + a x * cc r * f x + a x * cc r * (f x + -b x) + cc r ^ 2 * (f x + -b x) ^ 2 -/ ring)
  isplit at this
  --> this : 0 ≤ ((((-(2 * ∫ (a : Space), e a * f a) - ∫ (a_1 : Space), a a_1 * b a_1) + 2 * ∫ (a : Space), b a * e a) + (((∫ (a_1 : Space), a a_1 * a a_1) - 2 * ∫ (a_1 : Space), a a_1 * e a_1) + ∫ (a : Space), e a * e a) / cc r + ∫ (a_1 : Space), a a_1 * f a_1) + ∫ (a_1 : Space), a a_1 * (f a_1 + -1 * b a_1)) + cc r * ∫ (a : Space), (f a + -1 * b a) * (f a + -1 * b a)
  unfold ip at Q ⊢; linarith
end X
end
end

-- Module CT
def CT.Facts : Prop :=
  (((Numerics.«cm» (0 : ℕ)) = (0 : ℝ)) ∧ (∀ «i» : ℕ, «i» < (Numerics.«CN») → ((Numerics.«cm» «i») < (Numerics.«cm» («i» + (1 : ℕ)))))) ∧
  (∀ «a» : ℕ, «a» < (5 : ℕ) → (((0 : ℝ) < (Numerics.«tt» «a»)) ∧ (((Numerics.«nc» «a» (5 : ℕ)) = (0 : ℕ)) ∧ (((∑ «l» ∈ Finset.range (5 : … (the rest restates the numerics in Lean)
section
noncomputable section
namespace X
open QM Finset Numerics
def rdn (t l : ℝ) (V R : ℝ → ℝ) (r : ℝ) := t*((r^2*deriv R r^2+l*(l+1)*R r^2)/2)+r^2*V r*R r^2
lemma rdn_c {t l V R} (hV : Continuous V) (hR : Test R) : Continuous (rdn t l V R) := by
  have := hR.smooth.continuous; have := hR.smooth.continuous_deriv (by simp)
  --> this✝ : Continuous R;  this : Continuous (deriv R)
  unfold rdn; /-> ⊢ Continuous fun r => t * ((r ^ 2 * deriv R r ^ 2 + l * (l + 1) * R r ^ 2) / 2) + r ^ 2 * V r * R r ^ 2 -/ fun_prop
lemma cell {t l v a b f g : ℝ} {V R} (hV : Continuous V) (hR : Test R) (ht : 0<t) (ha : 0≤a) (hab : a<b)
    (hv : ∀ r, a≤r → r≤b → v ≤ V r) (h : 0≤ricc t l v a b f g) :
    0 ≤ (∫ r in a..b, rdn t l V R r)+g*b*R b^2-f*a*R a^2 := by
  have hd := sub_pos.2 hab
  --> hd : 0 < b - a
  unfold ricc at h
  --> h : 0 ≤ t * l * (l + 1) / 2 + min (a * a * v) (b * b * v) + (g * b - f * a) / (b - a) - 2 * max |f| |g| ^ 2 / t
  have hf := abs_le.1 (le_max_left |f| |g|); have hg := abs_le.1 (le_max_right |f| |g|)
  --> hf : -max |f| |g| ≤ f ∧ f ≤ max |f| |g|;  hg : -max |f| |g| ≤ g ∧ g ≤ max |f| |g|
  generalize max |f| |g| = m at *
  --> m : ℝ
  --> h : 0 ≤ t * l * (l + 1) / 2 + min (a * a * v) (b * b * v) + (g * b - f * a) / (b - a) - 2 * m ^ 2 / t
  --> hf : -m ≤ f ∧ f ≤ m;  hg : -m ≤ g ∧ g ≤ m
  have hs : (g*b-f*a)/(b-a)*(b-a) = g*b-f*a := by field_simp
  generalize (g*b-f*a)/(b-a) = s at *
  --> s : ℝ;  h : 0 ≤ t * l * (l + 1) / 2 + min (a * a * v) (b * b * v) + s - 2 * m ^ 2 / t
  --> hs : s * (b - a) = g * b - f * a
  have D (r) : HasDerivAt (fun r => -((f*a+s*(r-a))*(R r*R r))) (-(s*1*(R r*R r)+(f*a+s*(r-a))*(deriv R r*R r+R r*deriv R r))) r := by
    have d := (hR.smooth.differentiable (by simp) r).hasDerivAt
    --> d : HasDerivAt R (deriv R r) r
    exact (((((hasDerivAt_id r).sub_const a).const_mul s).const_add (f*a)).mul (d.mul d)).neg
  have := intervalIntegral.sub_le_integral_of_hasDeriv_right_of_le hab.le (fun r _ => (D r).continuousAt.continuousWithinAt)
    (fun r _ => (D r).hasDerivWithinAt) (rdn_c (t:=t) (l:=l) hV hR).integrableOn_Icc (by
      --> ⊢ ∀ x ∈ Set.Ioo a b, -(s * 1 * (R x * R x) + (f * a + s * (x - a)) * (deriv R x * R x + R x * deriv R x)) ≤ rdn t l V R x
      rintro r ⟨h1,h2⟩
      --> r : ℝ;  h1 : a < r;  h2 : r < b
      --> ⊢ -(s * 1 * (R r * R r) + (f * a + s * (r - a)) * (deriv R r * R r + R r * deriv R r)) ≤ rdn t l V R r
      have r0 : 0<r := by linarith
      have b0 : 0<b := by linarith
      have p1 := mul_nonneg ha (sub_pos.2 h2).le; have p2 := (mul_pos b0 (sub_pos.2 h1)).le
      --> p1 : 0 ≤ a * (b - r);  p2 : 0 ≤ b * (r - a)
      have e : (f*a+s*(r-a))*(b-a) = f*(a*(b-r))+g*(b*(r-a)) := by linear_combination (r-a)*hs
      obtain ⟨k,hk⟩ : ∃ k, f*a+s*(r-a) = k*r := ⟨_, (div_mul_cancel₀ _ r0.ne').symm⟩
      rw [hk] at e ⊢
      --> e : k * r * (b - a) = f * (a * (b - r)) + g * (b * (r - a))
      --> ⊢ -(s * 1 * (R r * R r) + k * r * (deriv R r * R r + R r * deriv R r)) ≤ rdn t l V R r
      have k1 : k ≤ m := le_of_mul_le_mul_right (by linarith [mul_le_mul_of_nonneg_right hf.2 p1, mul_le_mul_of_nonneg_right hg.2 p2]) (mul_pos r0 hd)
      have k2 : -m ≤ k := le_of_mul_le_mul_right (by linarith [mul_le_mul_of_nonneg_right hf.1 p1, mul_le_mul_of_nonneg_right hg.1 p2]) (mul_pos r0 hd)
      have k3 : 2*k^2/t ≤ 2*m^2/t := div_le_div_of_nonneg_right (by linarith [sq_le_sq' k2 k1]) ht.le
      have v1 : min (a*a*v) (b*b*v) ≤ r*r*v := by
        rcases le_total 0 v with z|z
        --> z : 0 ≤ v
        · exact (min_le_left ..).trans (by gcongr)
        --> z : v ≤ 0
        · exact (min_le_right ..).trans (mul_le_mul_of_nonpos_right (by gcongr) z)
      have v2 := mul_le_mul_of_nonneg_left (hv r h1.le h2.le) (sq_nonneg r)
      --> v2 : r ^ 2 * v ≤ r ^ 2 * V r
      have : 0 ≤ t*l*(l+1)/2+r^2*V r+s-2*k^2/t := by linarith
      rw [← sub_nonneg]
      --> ⊢ 0 ≤ rdn t l V R r - -(s * 1 * (R r * R r) + k * r * (deriv R r * R r + R r * deriv R r))
      refine (add_nonneg (mul_nonneg this (sq_nonneg (R r))) (by positivity : 0≤(t*r*deriv R r+2*k*R r)^2/(2*t))).trans_eq ?_
      --> ⊢ (t * l * (l + 1) / 2 + r ^ 2 * V r + s - 2 * k ^ 2 / t) * R r ^ 2 + (t * r * deriv R r + 2 * k * R r) ^ 2 / (2 * t) = …
      unfold rdn; field_simp; /-> ⊢ (t * (t * l * (l + 1) + 2 * r ^ 2 * V r + 2 * s) - 2 ^ 2 * k ^ 2) * R r ^ 2 + … = t * (t * (r ^ 2 * deriv R r ^ 2 + l * (l + 1) * R r ^ 2) + 2 * r ^ 2 * V r * R r ^ 2 - -(2 * R r * (s * R r + r * k * deriv R r * (1 + 1)))) -/ ring)
  --> this : -((f * a + s * (b - a)) * (R b * R b)) - -((f * a + s * (a - a)) * (R a * R a)) ≤ ∫ (y : ℝ) in a..b, rdn t l V R y
  rw [hs] at this; /-> this : -((f * a + (g * b - f * a)) * (R b * R b)) - … ≤ ∫ (y : ℝ) in a..b, rdn t l V R y -/ linarith
def Vr (a : ℕ) (r : ℝ) := kk a-cc a+∑ j ∈ range (un a), ut (ulo a+j) r
@[fun_prop] lemma Vr_c (a) : Continuous (Vr a) := by unfold Vr ut; /-> ⊢ Continuous fun r => kk a - cc a + ∑ j ∈ range (un a), uc (ulo a + j) * Real.exp (-ua (ulo a + j) * r ^ 2) -/ fun_prop
lemma ut_m (j) {a r : ℝ} (h : 0≤a) (k : a≤r) : Real.exp (-ua j*r^2) ≤ Real.exp (-ua j*a^2) := by
  have := ua_pos j; simp only [neg_mul]; /-> this : 0 < ua j  ⊢ Real.exp (-(ua j * r ^ 2)) ≤ Real.exp (-(ua j * a ^ 2)) -/ gcongr
lemma min_mul' (c : ℝ) {x y z : ℝ} (h : y≤x) (k : z≤y) : min (c*x) (c*z) ≤ c*y := by
  rcases le_total 0 c with z|z
  --> k : z✝ ≤ y;  z : 0 ≤ c  ⊢ min (c * x) (c * z✝) ≤ c * y
  · exact (min_le_right ..).trans (by gcongr)
  --> k : z✝ ≤ y;  z : c ≤ 0  ⊢ min (c * x) (c * z✝) ≤ c * y
  · exact (min_le_left ..).trans (mul_le_mul_of_nonpos_left h z)
lemma rad (H : CT.Facts) {a l} (ha : a<5) (hl : l<6) {R} (hR : Test R) (hz : ∀ k<nc a l, R (cm (nd a l k)) = 0) :
    0 ≤ radialEnergy (fun _ => tt a) (Vr a) l R := by
  obtain ⟨⟨c0,cs⟩,h2,h3,-⟩ := H
  --> c0 : cm 0 = 0;  cs : ∀ i < CN, cm i < cm (i + 1)
  --> h2 : ∀ a < 5, 0 < tt a ∧ nc a 5 = 0 ∧ ∑ l ∈ range 5, (2 * l + 1) * nc a l = fm a ∧ 0 ≤ kk a - cc a + ∑ j ∈ range (un a), min (ut (ulo a + j) (cm CN)) 0 ∧ ∀ j < un a, uat (ulo a + j) = a
  --> h3 : ∀ a < 5, ∀ l < 6, fL a l CN ≤ 0 ∧ ∀ i < CN, 0 ≤ ricc (tt a) (↑l) (vl a i) (cm i) (cm (i + 1)) (fL a l i) (fR a l i) ∧ (fR a l i ≤ fL a l (i + 1) ∨ nw a l i < nc a l ∧ nd a l (nw a l i) = i + 1)
  obtain ⟨ht,-,-,hv,-⟩ := h2 a ha
  --> ht : 0 < tt a;  hv : 0 ≤ kk a - cc a + ∑ j ∈ range (un a), min (ut (ulo a + j) (cm CN)) 0
  obtain ⟨hf,hc⟩ := h3 a ha l hl
  --> hf : fL a l CN ≤ 0
  --> hc : ∀ i < CN, 0 ≤ ricc (tt a) (↑l) (vl a i) (cm i) (cm (i + 1)) (fL a l i) (fR a l i) ∧ (fR a l i ≤ fL a l (i + 1) ∨ nw a l i < nc a l ∧ nd a l (nw a l i) = i + 1)
  have C := rdn_c (t:=tt a) (l:=l) (Vr_c a) hR
  --> C : Continuous (rdn (tt a) (↑l) (Vr a) R)
  have key : ∀ i≤CN, 0≤cm i ∧ 0≤(∫ r in (0:ℝ)..cm i, rdn (tt a) l (Vr a) R r)+fL a l i*cm i*R (cm i)^2 := by
    intro i; induction i with
    --> ⊢ 0 ≤ CN → 0 ≤ cm 0 ∧ 0 ≤ (∫ (r : ℝ) in 0..cm 0, rdn (tt a) (↑l) (Vr a) R r) + fL a l 0 * cm 0 * R (cm 0) ^ 2
    | zero => simp [c0]
    | succ i ih =>
      --> i : ℕ
      --> ih : i ≤ CN → 0 ≤ cm i ∧ 0 ≤ (∫ (r : ℝ) in 0..cm i, rdn (tt a) (↑l) (Vr a) R r) + fL a l i * cm i * R (cm i) ^ 2
      --> ⊢ i + 1 ≤ CN → 0 ≤ cm (i + 1) ∧ 0 ≤ (∫ (r : ℝ) in 0..cm (i + 1), rdn (tt a) (↑l) (Vr a) R r) + fL a l (i + 1) * cm (i + 1) * R (cm (i + 1)) ^ 2
      intro hi
      --> hi : i + 1 ≤ CN
      obtain ⟨p,q⟩ := ih (by omega)
      --> p : 0 ≤ cm i
      --> q : 0 ≤ (∫ (r : ℝ) in 0..cm i, rdn (tt a) (↑l) (Vr a) R r) + fL a l i * cm i * R (cm i) ^ 2
      have p' := p.trans (cs i hi).le
      --> p' : 0 ≤ cm (i + 1)
      have := cell (Vr_c a) hR ht p (cs i hi) (fun r x y => by
        --> r : ℝ;  x : cm i ≤ r;  y : r ≤ cm (i + 1)  ⊢ vl a i ≤ Vr a r
        unfold vl Vr; gcongr with j; exact min_mul' _ (ut_m _ p x) (ut_m _ (p.trans x) y)) (hc i hi).1
      --> this : 0 ≤ (∫ (r : ℝ) in cm i..cm (i + 1), rdn (tt a) (↑l) (Vr a) R r) + fR a l i * cm (i + 1) * R (cm (i + 1)) ^ 2 - fL a l i * cm i * R (cm i) ^ 2
      rw [← intervalIntegral.integral_add_adjacent_intervals (C.intervalIntegrable 0 (cm i)) (C.intervalIntegrable _ _)]
      --> ⊢ 0 ≤ cm (i + 1) ∧ 0 ≤ ((∫ (x : ℝ) in 0..cm i, rdn (tt a) (↑l) (Vr a) R x) + ∫ (x : ℝ) in cm i..cm (i + 1), rdn (tt a) (↑l) (Vr a) R x) + …
      have : fR a l i*cm (i+1)*R (cm (i+1))^2 ≤ fL a l (i+1)*cm (i+1)*R (cm (i+1))^2 := by
        rcases (hc i hi).2 with h|⟨h,k⟩
        --> h : fR a l i ≤ fL a l (i + 1)
        · gcongr
        --> h : nw a l i < nc a l;  k : nd a l (nw a l i) = i + 1
        · have := hz _ h; rw [k] at this; /-> this : R (cm (i + 1)) = 0 -/ simp [this]
      exact ⟨p', by linarith⟩
  obtain ⟨p,q⟩ := key _ le_rfl
  --> p : 0 ≤ cm CN
  --> q : 0 ≤ (∫ (r : ℝ) in 0..cm CN, rdn (tt a) (↑l) (Vr a) R r) + fL a l CN * cm CN * R (cm CN) ^ 2
  have I : Integrable (rdn (tt a) l (Vr a) R) := C.integrable_of_hasCompactSupport (hR.compact.mono' fun r hr => by
    --> r : ℝ;  hr : r ∈ Function.support (rdn (tt a) (↑l) (Vr a) R)  ⊢ r ∈ tsupport R
    by_contra h
    --> h : r ∉ tsupport R  ⊢ False
    have : deriv R r = 0 := by by_contra k; /-> k : ¬deriv R r = 0  ⊢ False -/ exact h (support_deriv_subset k)
    exact hr (by simp [rdn, this, image_eq_zero_of_notMem_tsupport h]))
  change 0 ≤ ∫ r in Set.Ioi 0, rdn (tt a) l (Vr a) R r
  rw [← intervalIntegral.integral_interval_add_Ioi (b:=cm CN) I.integrableOn I.integrableOn]
  --> ⊢ 0 ≤ (∫ (x : ℝ) in 0..cm CN, rdn (tt a) (↑l) (Vr a) R x) + ∫ (x : ℝ) in Set.Ioi (cm CN), rdn (tt a) (↑l) (Vr a) R x ∂volume
  refine add_nonneg (by linarith [mul_nonneg (neg_nonneg.2 hf) (mul_nonneg p (sq_nonneg (R (cm CN))))]) (setIntegral_nonneg measurableSet_Ioi fun r hr => ?_)
  --> r : ℝ;  hr : r ∈ Set.Ioi (cm CN)  ⊢ 0 ≤ rdn (tt a) (↑l) (Vr a) R r
  have : 0≤Vr a r := hv.trans (by
    --> ⊢ kk a - cc a + ∑ j ∈ range (un a), min (ut (ulo a + j) (cm CN)) 0 ≤ Vr a r
    unfold Vr; gcongr with j; /-> j : ℕ;  a✝ : j ∈ range (un a)  ⊢ min (ut (ulo a + j) (cm CN)) 0 ≤ ut (ulo a + j) r -/ simpa only [mul_zero, ut] using min_mul' (uc (ulo a+j)) (ut_m (ulo a+j) p (le_of_lt hr)) (Real.exp_pos _).le)
  unfold rdn; /-> ⊢ 0 ≤ tt a * ((r ^ 2 * deriv R r ^ 2 + ↑l * (↑l + 1) * R r ^ 2) / 2) + r ^ 2 * Vr a r * R r ^ 2 -/ positivity
lemma Uu_rad (H : CT.Facts) {a} (ha : a<5) (x) : Uu a x = ∑ j ∈ range (un a), ut (ulo a+j) ‖x-ax (Rz a)‖ := by
  unfold Uu cmb; /-> ⊢ ∑ i ∈ range (un a), (fun j => uc (ulo a + j)) i * (fun j => gs (ua (ulo a + j)) (uz (ulo a + j))) i x = … -/ exact sum_congr rfl fun j hj => by simp only [gs, uz, (H.2.1 a ha).2.2.2.2 j (mem_range.1 hj), ut]
lemma kf_self {f} (hf : Trial f) : kf f f = (∫ x, gradSq f x)/2 := by rw [kf, form₁_self (by fun_prop) hf]; simp
def qc (a : ℕ) (f g : Space → ℝ) := qf a f g-cc a*ip f g
lemma qc_cc (r) {n c u} (hu : ∀ i, Trial (u i)) : qc r (cmb n c u) (cmb n c u) = quad n (fun i j => qc r (u i) (u j)) c := by
  simp only [qc, quad_sub, quad_mul]; rw [qf_cc r hu, ip_cc hu hu]; /-> ⊢ quad n (fun i j => qf r (u i) (u j)) c - cc r * ∑ i ∈ range n, ∑ j ∈ range n, c i * ip (u i) (u j) * c j = quad n (fun i j => qf r (u i) (u j)) c - cc r * quad n (fun i j => ip (u i) (u j)) c -/ rfl
def xt {n} (v : Fin n → ℝ) (i : ℕ) : ℝ := if h : i<n then v ⟨i,h⟩ else 0
@[simp] lemma xt_v {n} (v : Fin n → ℝ) (i : Fin n) : xt v i = v i := by simp [xt]
lemma count_test (H : CT.Facts) {a} (ha : a<5) {u : ℕ → Space → ℝ} (hu : ∀ i, Test (u i)) :
    ∃ v : Fin (fm a+1) → ℝ, ‖v‖=1 ∧ 0≤quad (fm a+1) (fun i j => qc a (u i) (u j)) (xt v) := by
  obtain ⟨ht,n5,hn,-⟩ := H.2.1 a ha
  --> ht : 0 < tt a;  n5 : nc a 5 = 0;  hn : ∑ l ∈ range 5, (2 * l + 1) * nc a l = fm a
  let I := (range 5).sigma fun l : ℕ => (Icc (-l:ℤ) l) ×ˢ range (nc a l)
  have cI : I.card = fm a := by
    rw [← hn, card_sigma]; refine sum_congr rfl fun l _ => ?_
    --> l : ℕ;  x✝ : l ∈ range 5  ⊢ #(Icc (-↑l) ↑l ×ˢ range (nc a l)) = (2 * l + 1) * nc a l
    rw [card_product, card_range, Int.card_Icc]; congr 1; /-> ⊢ (↑l + 1 - -↑l).toNat = 2 * l + 1 -/ omega
  let M : Matrix I (Fin (fm a+1)) ℝ := fun k i => partialWave (ax (Rz a)) k.1.1 k.1.2.1 (u i) (cm (nd a k.1.1 k.1.2.2))
  obtain ⟨w,hw,w0⟩ := Submodule.exists_mem_ne_zero_of_ne_bot (LinearMap.ker_ne_bot_of_finrank_lt (f:=M.mulVecLin) (by simp [cI]))
  --> w : Fin (fm a + 1) → ℝ;  hw : w ∈ M.mulVecLin.ker;  w0 : w ≠ 0
  refine ⟨‖w‖⁻¹ • w, by simp [norm_smul, w0], ?_⟩
  --> ⊢ 0 ≤ quad (fm a + 1) (fun i j => qc a (u i) (u j)) (xt (‖w‖⁻¹ • w))
  have hv := Submodule.smul_mem _ ‖w‖⁻¹ hw
  --> hv : ‖w‖⁻¹ • w ∈ M.mulVecLin.ker
  generalize ‖w‖⁻¹ • w = v at hv
  --> v : Fin (fm a + 1) → ℝ;  hv : v ∈ M.mulVecLin.ker
  --> ⊢ 0 ≤ quad (fm a + 1) (fun i j => qc a (u i) (u j)) (xt v)
  rw [← qc_cc a fun i => (hu i).trial]
  --> ⊢ 0 ≤ qc a (cmb (fm a + 1) (xt v) u) (cmb (fm a + 1) (xt v) u)
  have T : Test (cmb (fm a+1) (xt v) u) := Test.sum _ fun i _ => (hu i).const_mul _
  have h := sum_radialEnergy_le (w:=fun _ => tt a) (v:=Vr a) (ax (Rz a)) 5 T (fun _ _ => ht.le) continuous_const.locallyIntegrable
    (Continuous.locallyIntegrable (by fun_prop)) measurable_const (Vr_c a).measurable (fun R hR => rad H ha (by omega) hR (by simp [n5]))
  --> h : ∑ l ∈ range 5, ∑ m ∈ Icc (-↑l) ↑l, radialEnergy (fun x => tt a) (Vr a) l (partialWave (ax (Rz a)) l m (cmb (fm a + 1) (xt v) u)) ≤ ∫ (x : Space), tt a * (gradSq (cmb (fm a + 1) (xt v) u) x / 2) + Vr a ‖x - ax (Rz a)‖ * cmb (fm a + 1) (xt v) u x ^ 2
  refine (le_trans (sum_nonneg fun l hl => sum_nonneg fun m hm => rad H ha (by have := mem_range.1 hl; omega) (test_partialWave T ..) fun k hk => ?_) h).trans_eq ?_
  --> l : ℕ;  hl : l ∈ range 5;  m : ℤ;  hm : m ∈ Icc (-↑l) ↑l;  k : ℕ;  hk : k < nc a l
  --> ⊢ partialWave (ax (Rz a)) l m (cmb (fm a + 1) (xt v) u) (cm (nd a l k)) = 0
  · have : ∑ i, M _ i*v i = 0 := congrFun (LinearMap.mem_ker.1 hv) ⟨⟨l,m,k⟩, mem_sigma.2 ⟨hl, mem_product.2 ⟨hm, mem_range.2 hk⟩⟩⟩
    --> this : ∑ i, M ⟨⟨l, (m, k)⟩, ⋯⟩ i * v i = 0
    rw [← this]
    --> ⊢ partialWave (ax (Rz a)) l m (cmb (fm a + 1) (xt v) u) (cm (nd a l k)) = ∑ i, M ⟨⟨l, (m, k)⟩, ⋯⟩ i * v i
    simp only [M, partialWave, cmb, sum_range, xt_v, mul_sum, ← integral_mul_const]
    --> ⊢ ∫ (ω : Space), ∑ i, solidHarmonic l m ω * (v i * u (↑i) (ax (Rz a) + cm (nd a l k) • ω)) ∂solidAngle = ∑ i, ∫ (a_1 : Space), solidHarmonic l m a_1 * u (↑i) (ax (Rz a) + cm (nd a l k) • a_1) * v i ∂solidAngle
    rw [← integral_finsetSum]
    --> ⊢ … = ∫ (a_1 : Space), ∑ i, … ∂solidAngle
    · congr 1; ext x; /-> x : Space  ⊢ ∑ i, solidHarmonic l m x * (v i * u (↑i) (ax (Rz a) + cm (nd a l k) • x)) = ∑ i, solidHarmonic l m x * u (↑i) (ax (Rz a) + cm (nd a l k) • x) * v i -/ exact sum_congr rfl fun _ _ => by ring
    --> ⊢ ∀ i ∈ univ, Integrable (fun a_2 => solidHarmonic l m a_2 * u (↑i) (ax (Rz a) + cm (nd a l k) • a_2) * v i) solidAngle
    · intro i _; have := (hu i).smooth.continuous
      --> i : Fin (fm a + 1);  a✝ : i ∈ univ;  this : Continuous (u ↑i)
      --> ⊢ Integrable (fun a_1 => solidHarmonic l m a_1 * u (↑i) (ax (Rz a) + cm (nd a l k) • a_1) * v i) solidAngle
      have : Continuous (solidHarmonic l m) := (by fun_prop : ContDiff ℝ (⊤:ℕ∞) (solidHarmonic l m)).continuous
      exact integrable_solidAngle (by fun_prop)
  --> ⊢ ∫ (x : Space), tt a * (gradSq (cmb (fm a + 1) (xt v) u) x / 2) + Vr a ‖x - ax (Rz a)‖ * cmb (fm a + 1) (xt v) u x ^ 2 = …
  · generalize cmb (fm a+1) (xt v) u = f at T
    --> f : Space → ℝ;  T : Test f
    --> ⊢ ∫ (x : Space), tt a * (gradSq f x / 2) + Vr a ‖x - ax (Rz a)‖ * f x ^ 2 = qc a f f
    simp only [Vr, ← Uu_rad H ha, add_mul, qc, qf, kf_self T.trial, ip, sq]; isplit; /-> ⊢ tt a * ((∫ (a : Space), gradSq f a) / 2) + (((kk a - cc a) * ∫ (a : Space), f a * f a) + ∫ (a_1 : Space), Uu a a_1 * (f a_1 * f a_1)) = ((tt a * ((∫ (a : Space), gradSq f a) / 2) + ∫ (x : Space), Uu a x * (f x * f x)) + kk a * ∫ (x : Space), f x * f x) - cc a * ∫ (x : Space), f x * f x -/ ring
lemma count_trial (H : CT.Facts) {a} (ha : a<5) {u : ℕ → Space → ℝ} (hu : ∀ i, Trial (u i)) :
    ∃ v : Fin (fm a+1) → ℝ, ‖v‖=1 ∧ 0≤quad (fm a+1) (fun i j => qc a (u i) (u j)) (xt v) := by
  choose F hF using fun i => (hu i).exists_approximates
  --> F : ℕ → ℕ → Space → ℝ;  hF : ∀ (i : ℕ), Approximates (F i) (u i)
  choose v h1 h2 using fun n => count_test H ha fun i => (hF i).test n
  --> v : ℕ → Fin (fm a + 1) → ℝ;  h1 : ∀ (n : ℕ), ‖v n‖ = 1
  --> h2 : ∀ (n : ℕ), 0 ≤ quad (fm a + 1) (fun i j => qc a (F i n) (F j n)) (xt (v n))
  obtain ⟨w,hw,s,hs,T⟩ := (isCompact_sphere (0 : Fin (fm a+1) → ℝ) 1).tendsto_subseq (x:=v) (by simpa using h1)
  --> w : Fin (fm a + 1) → ℝ;  hw : w ∈ Metric.sphere 0 1;  s : ℕ → ℕ;  hs : StrictMono s
  --> T : Filter.Tendsto (v ∘ s) Filter.atTop (nhds w)
  refine ⟨w, by simpa using hw, ge_of_tendsto' (x:=Filter.atTop) ?_ fun n => h2 (s n)⟩
  --> ⊢ Filter.Tendsto (fun n => quad (fm a + 1) (fun i j => qc a (F i (s n)) (F j (s n))) (xt (v (s n)))) Filter.atTop (nhds (quad (fm a + 1) (fun i j => qc a (u i) (u j)) (xt w)))
  simp only [quad, sum_range, xt_v]
  --> ⊢ Filter.Tendsto (fun n => ∑ x, ∑ x_1, v (s n) x * qc a (F (↑x) (s n)) (F (↑x_1) (s n)) * v (s n) x_1) Filter.atTop (nhds (∑ x, ∑ x_1, w x * qc a (u ↑x) (u ↑x_1) * w x_1))
  refine tendsto_finsetSum _ fun i _ => tendsto_finsetSum _ fun j _ => ((tendsto_pi_nhds.1 T i).mul ?_).mul (tendsto_pi_nhds.1 T j)
  --> i : Fin (fm a + 1);  x✝¹ : i ∈ univ;  j : Fin (fm a + 1);  x✝ : j ∈ univ
  --> ⊢ Filter.Tendsto (fun n => qc a (F (↑i) (s n)) (F (↑j) (s n))) Filter.atTop (nhds (qc a (u ↑i) (u ↑j)))
  have c := (hF i).value.mul (hF j).value
  --> c : Converges (fun n x => F (↑i) n x * F (↑j) n x) fun x => u (↑i) x * u (↑j) x
  exact (((((Approximates.tendsto_form₁ (v:=fun _ => 0) (hF i) (hF j) (by fun_prop)).const_mul (tt a)).add (c.integral_mul (Uu_trial a).weight)).add
    (c.integral.const_mul (kk a))).sub (c.integral.const_mul (cc a))).comp hs.tendsto_atTop
lemma atom (O : OI.Facts) (H : CT.Facts) {a} (ha : a<5) {f} (hf : Trial f) : -∑ i ∈ range (fm a), ip (Fn (eo a+i)) f^2 ≤ qf a f f := by
  let u : ℕ → Space → ℝ := fun i => if i=0 then f else Fn (bo a+(i-1))
  have hu (i) : Trial (u i) := by simp only [u]; split_ifs; /-> h✝ : i = 0  ⊢ Trial f -/ exacts [hf, Fn_trial _]
  obtain ⟨v,h1,h2⟩ := count_trial H ha hu
  --> v : Fin (fm a + 1) → ℝ;  h1 : ‖v‖ = 1;  h2 : 0 ≤ quad (fm a + 1) (fun i j => qc a (u i) (u j)) (xt v)
  rw [← qc_cc a hu] at h2
  --> h2 : 0 ≤ qc a (cmb (fm a + 1) (xt v) u) (cmb (fm a + 1) (xt v) u)
  have e : cmb (fm a+1) (xt v) u = rem a (fun x => xt v 0*f x) fun i => -xt v (i+1) := by
    ext x; simp [rem, cmb, sum_range_succ', u]; /-> x : Space  ⊢ ∑ x_1 ∈ range (fm a), xt v (x_1 + 1) * Fn (bo a + x_1) x + xt v 0 * f x = xt v 0 * f x + ∑ x_1 ∈ range (fm a), xt v (x_1 + 1) * Fn (bo a + x_1) x -/ ring
  rw [e, qc] at h2
  --> h2 : 0 ≤ qf a (rem a (fun x => xt v 0 * f x) fun i => -xt v (i + 1)) (rem a (fun x => xt v 0 * f x) fun i => -xt v (i + 1)) - cc a * ip (rem a (fun x => xt v 0 * f x) fun i => -xt v (i + 1)) (rem a (fun x => xt v 0 * f x) fun i => -xt v (i + 1))
  have L := lehm O (by omega : a<6) (hf.const_mul (xt v 0)) fun i => -xt v (i+1)
  have P := quad_le (H.2.2.2.1 a ha) fun i => -xt v (i+1)
  --> P : (quad (fm a) (fun i j => if i = j then 1 else 0) fun i => -xt v (i + 1)) ≤ quad (fm a) (Nm a) fun i => -xt v (i + 1)
  rw [quad_diagonal] at P
  --> P : ∑ i ∈ range (fm a), 1 * (-xt v (i + 1)) ^ 2 ≤ quad (fm a) (Nm a) fun i => -xt v (i + 1)
  have e1 (g) (c : ℝ) : ip g (fun x => c*f x) = c*ip g f := by simp only [ip, mul_left_comm _ c, integral_const_mul]
  have e2 (c : ℝ) : qf a (fun x => c*f x) (fun x => c*f x) = c^2*qf a f f := by
    have := qf_cc a (n:=1) (c:=fun _ => c) (u:=fun _ => f) fun _ => hf
    --> this : qf a (cmb 1 (fun x => c) fun x => f) (cmb 1 (fun x => c) fun x => f) = quad 1 (fun i j => qf a f f) fun x => c
    unfold cmb quad at this; simp only [sum_range_one] at this; rw [this]; /-> this : (qf a (fun x => c * f x) fun x => c * f x) = c * qf a f f * c  ⊢ c * qf a f f * c = c ^ 2 * qf a f f -/ ring
  simp only [e1, e2] at L
  --> L : (2 * ∑ x ∈ range (fm a), -xt v (x + 1) * (xt v 0 * ip (Fn (eo a + x)) f) + quad (fm a) (Nm a) fun i => -xt v (i + 1)) + (qf a (rem a (fun x => xt v 0 * f x) fun i => -xt v (i + 1)) (rem a (fun x => xt v 0 * f x) fun i => -xt v (i + 1)) - cc a * ip (rem a (fun x => xt v 0 * f x) fun i => -xt v (i + 1)) (rem a (fun x => xt v 0 * f x) fun i => -xt v (i + 1))) ≤ xt v 0 ^ 2 * qf a f f
  have K : ∑ i ∈ range (fm a), (xt v (i+1)-xt v 0*ip (Fn (eo a+i)) f)^2 ≤ xt v 0^2*(qf a f f+∑ i ∈ range (fm a), ip (Fn (eo a+i)) f^2) := by
    have : ∑ i ∈ range (fm a), (xt v (i+1)-xt v 0*ip (Fn (eo a+i)) f)^2 = 2*∑ i ∈ range (fm a), -xt v (i+1)*(xt v 0*ip (Fn (eo a+i)) f)
        +∑ i ∈ range (fm a), 1*(-xt v (i+1))^2+xt v 0^2*∑ i ∈ range (fm a), ip (Fn (eo a+i)) f^2 := by
      simp only [mul_sum, ← sum_add_distrib]; /-> ⊢ … = ∑ x ∈ range (fm a), (2 * (-xt v (x + 1) * (xt v 0 * ip (Fn (eo a + x)) f)) + 1 * (-xt v (x + 1)) ^ 2 + xt v 0 ^ 2 * ip (Fn (eo a + x)) f ^ 2) -/ exact sum_congr rfl fun _ _ => by ring
    push_cast at P; linarith
  by_cases z : xt v 0 = 0
  --> z : xt v 0 = 0
  · simp [z] at K
    --> K : ∑ x ∈ range (fm a), xt v (x + 1) ^ 2 ≤ 0
    have k := (sum_eq_zero_iff_of_nonneg fun _ _ => sq_nonneg _).1 (le_antisymm K (by positivity))
    --> k : ∀ i ∈ range (fm a), xt v (i + 1) ^ 2 = 0
    have : v = 0 := by
      ext i; rw [← xt_v v]; rcases i with ⟨_|i,h⟩
      --> h : 0 < fm a + 1  ⊢ xt v ↑⟨0, h⟩ = 0 ⟨0, h⟩
      · exact z
      --> i : ℕ;  h : i + 1 < fm a + 1  ⊢ xt v ↑⟨i + 1, h⟩ = 0 ⟨i + 1, h⟩
      · simpa using k i (mem_range.2 (by omega))
    simp [this] at h1
  --> z : ¬xt v 0 = 0
  · have := nonneg_of_mul_nonneg_right (le_trans (by positivity) K) (by positivity)
    --> this : 0 ≤ qf a f f + ∑ i ∈ range (fm a), ip (Fn (eo a + i)) f ^ 2
    linarith
end X
end
end

-- Module LA
section
noncomputable section
namespace X
open QM Finset Numerics
lemma qconj (n m : ℕ) (A C : ℕ → ℕ → ℝ) (y : ℕ → ℝ) : quad m (fun i j => ∑ k ∈ range n, C i k*∑ l ∈ range n, A k l*C j l) y =
    quad n A (fun k => ∑ i ∈ range m, y i*C i k) := by
  rw [quad_conj]; simp only [quad, mul_sum, mul_assoc]
lemma sblocks {o s : ℕ → ℕ} {B} (h0 : o 0=0) (h : ∀ b<B, o (b+1)=o b+s b) (f : ℕ → ℝ) :
    ∑ i ∈ range (o B), f i = ∑ b ∈ range B, ∑ i ∈ range (s b), f (o b+i) := by
  induction B with
  | zero => simp [h0]
  | succ B ih => rw [h B (by omega), sum_range_add, ih fun b _ => h b (by omega), sum_range_succ]
lemma qrow (n) (A : ℕ → ℕ → ℝ) (y : ℕ → ℝ) : quad n A y = ∑ k ∈ range n, (∑ i ∈ range n, y i*A i k)*y k := by
  rw [quad, sum_comm]; simp only [sum_mul]
def hat (l : ℕ → ℕ) (ix : ℕ → ℕ → ℕ) (c A : ℕ → ℕ → ℝ) (a b : ℕ) := ∑ s ∈ range (l a), c a s*∑ t ∈ range (l b), c b t*A (ix a s) (ix b t)
def spm (l : ℕ → ℕ) (ix : ℕ → ℕ → ℕ) (c : ℕ → ℕ → ℝ) (a k : ℕ) := ∑ s ∈ range (l a), if ix a s=k then c a s else 0
lemma spm_s {l ix c a n} (h : ∀ s<l a, ix a s<n) (f : ℕ → ℝ) : ∑ k ∈ range n, spm l ix c a k*f k = ∑ s ∈ range (l a), c a s*f (ix a s) := by
  simp only [spm, sum_mul]; rw [sum_comm]
  --> ⊢ ∑ y ∈ range (l a), ∑ x ∈ range n, (if ix a y = x then c a y else 0) * f x = …
  exact sum_congr rfl fun s hs => by simp [h s (mem_range.1 hs)]
lemma hat_eq {l ix c a b n} (h : ∀ s<l a, ix a s<n) (k : ∀ s<l b, ix b s<n) (A) :
    hat l ix c A a b = ∑ k ∈ range n, spm l ix c a k*∑ j ∈ range n, A k j*spm l ix c b j := by
  simp only [mul_comm (A _ _), spm_s h, spm_s k, hat]
lemma qhat {l ix c n m} (h : ∀ a < m, ∀ s<l a, ix a s<n) (A y) : quad m (hat l ix c A) y = quad n A fun k => ∑ i ∈ range m, y i*spm l ix c i k := by
  rw [← qconj]; /-> ⊢ quad m (hat l ix c A) y = quad m (fun i j => ∑ k ∈ range n, spm l ix c i k * ∑ l_1 ∈ range n, A k l_1 * spm l ix c j l_1) y -/ exact quad_congr (fun a ha b hb => hat_eq (h a ha) (h b hb) A) _
lemma qblocks {o s : ℕ → ℕ} {B} (h0 : o 0=0) (h : ∀ b<B, o (b+1)=o b+s b) {A : ℕ → ℕ → ℝ} {τ : ℝ} (hτ : 0≤τ)
    (hA : ∀ b<B, ∀ i<s b, ∀ c<B, b≠c → ∀ j<s c, |A (o b+i) (o c+j)| ≤ τ) (x : ℕ → ℝ) :
    quad (o B) A x ≤ ∑ b ∈ range B, quad (s b) (fun i j => A (o b+i) (o b+j)+if i=j then τ*o B else 0) fun i => x (o b+i) := by
  simp only [quad_add, quad_diagonal, sum_add_distrib]
  --> ⊢ quad (o B) A x ≤ (∑ x_1 ∈ range B, quad (s x_1) (fun i j => A (o x_1 + i) (o x_1 + j)) fun i => x (o x_1 + i)) + ∑ x_1 ∈ range B, ∑ i ∈ range (s x_1), τ * ↑(o B) * x (o x_1 + i) ^ 2
  have : ∑ b ∈ range B, ∑ i ∈ range (s b), τ*o B*x (o b+i)^2 = ∑ i ∈ range (o B), ∑ j ∈ range (o B), τ/2*(x i^2+x j^2) := by
    rw [← sblocks h0 h fun i => τ*o B*x i^2]; simp [← mul_sum, sum_add_distrib]; /-> ⊢ τ * ↑(o B) * ∑ i ∈ range (o B), x i ^ 2 = τ / 2 * (↑(o B) * ∑ i ∈ range (o B), x i ^ 2 + ↑(o B) * ∑ i ∈ range (o B), x i ^ 2) -/ ring
  rw [this, ← sub_le_iff_le_add]; simp only [quad, ← sum_sub_distrib]; simp only [sblocks h0 h]
  --> ⊢ ∑ b ∈ range B, ∑ i ∈ range (s b), ∑ b_1 ∈ range B, ∑ i_1 ∈ range (s b_1), (x (o b + i) * A (o b + i) (o b_1 + i_1) * x (o b_1 + i_1) - τ / 2 * (x (o b + i) ^ 2 + x (o b_1 + i_1) ^ 2)) ≤ ∑ x_1 ∈ range B, ∑ x_2 ∈ range (s x_1), ∑ x_3 ∈ range (s x_1), x (o x_1 + x_2) * A (o x_1 + x_2) (o x_1 + x_3) * x (o x_1 + x_3)
  refine sum_le_sum fun b hb => sum_le_sum fun i hi => ?_
  --> b : ℕ;  hb : b ∈ range B;  i : ℕ;  hi : i ∈ range (s b)
  --> ⊢ … ≤ ∑ x_1 ∈ range (s b), x (o b + i) * A (o b + i) (o b + x_1) * x (o b + x_1)
  rw [← sum_ite_eq_of_mem (range B) b (fun c => ∑ j ∈ range (s c), x (o b+i)*A (o b+i) (o c+j)*x (o c+j)) hb]
  --> ⊢ … ≤ ∑ x_1 ∈ range B, if b = x_1 then ∑ j ∈ range (s x_1), x (o b + i) * A (o b + i) (o x_1 + j) * x (o x_1 + j) else 0
  refine sum_le_sum fun c hc => ?_
  --> c : ℕ;  hc : c ∈ range B
  --> ⊢ ∑ i_1 ∈ range (s c), (x (o b + i) * A (o b + i) (o c + i_1) * x (o c + i_1) - τ / 2 * (x (o b + i) ^ 2 + x (o c + i_1) ^ 2)) ≤ if b = c then ∑ j ∈ range (s c), x (o b + i) * A (o b + i) (o c + j) * x (o c + j) else 0
  split_ifs with e
  --> e : b = c
  --> ⊢ ∑ i_1 ∈ range (s c), (x (o b + i) * A (o b + i) (o c + i_1) * x (o c + i_1) - τ / 2 * (x (o b + i) ^ 2 + x (o c + i_1) ^ 2)) ≤ ∑ j ∈ range (s c), x (o b + i) * A (o b + i) (o c + j) * x (o c + j)
  · exact sum_le_sum fun j _ => sub_le_self _ (by positivity)
  --> e : ¬b = c
  --> ⊢ ∑ i_1 ∈ range (s c), (x (o b + i) * A (o b + i) (o c + i_1) * x (o c + i_1) - τ / 2 * (x (o b + i) ^ 2 + x (o c + i_1) ^ 2)) ≤ 0
  · refine sum_nonpos fun j hj => ?_
    --> j : ℕ;  hj : j ∈ range (s c)
    --> ⊢ x (o b + i) * A (o b + i) (o c + j) * x (o c + j) - τ / 2 * (x (o b + i) ^ 2 + x (o c + j) ^ 2) ≤ 0
    rw [mem_range] at *
    --> hb : b < B;  hi : i < s b;  hc : c < B;  hj : j < s c
    have := abs_le.1 (hA b hb i hi c hc e j hj)
    --> this : -τ ≤ A (o b + i) (o c + j) ∧ A (o b + i) (o c + j) ≤ τ
    linarith [mul_nonneg (sub_nonneg.2 this.1) (sq_nonneg (x (o b+i)-x (o c+j))), mul_nonneg (sub_nonneg.2 this.2) (sq_nonneg (x (o b+i)+x (o c+j)))]
lemma qcx {n A} {x y : ℕ → ℝ} (h : ∀ i<n, x i=y i) : quad n A x = quad n A y := …  -- left out, as it's much like another proof
lemma solveb {n} {R N : ℕ → ℕ → ℝ} {τ : ℝ} (hτ : 0<τ)
    (h : psd n fun i j => R i j-(∑ k ∈ range n, R i k*∑ l ∈ range n, N k l*R j l)-if i=j then τ else 0) (z : ℕ → ℝ) :
    ∃ x : ℕ → ℝ, quad n N z ≤ 2*∑ i ∈ range n, x i*z i-quad n R x := …  -- left out, as it's proved elsewhere
lemma solveall {o s bl l : ℕ → ℕ} {B n ix c} {d : ℕ → ℝ} {R N : ℕ → ℕ → ℝ} {τ : ℝ} (hτ : 0<τ) (hn : o B=n) (h0 : o 0=0) (h : ∀ b<B, o (b+1)=o b+s b)
    (hb : ∀ b<B, ∀ i<s b, bl (o b+i)=b) (hi : ∀ a<n, ∀ s<l a, ix a s<n)
    (hT : ∀ a<n, ∀ b<n, hat l ix c (fun i j => if i=j then 1 else 0) a b*d b = if a=b then 1 else 0)
    (hA : ∀ b<B, ∀ i<s b, ∀ e<B, b=e ∨ ∀ j<s e, |hat l ix c R (o b+i) (o e+j)| ≤ τ ∧ |d (o b+i)*hat l ix c N (o b+i) (o e+j)*d (o e+j)| ≤ τ)
    (hP : ∀ b<B, let R' := fun i j => hat l ix c R (o b+i) (o b+j)+if i=j then τ*n else 0
      let N' := fun i j => d (o b+i)*hat l ix c N (o b+i) (o b+j)*d (o b+j)+if i=j then τ*n else 0
      psd (s b) fun i j => R' i j-(∑ k ∈ range (s b), R' i k*∑ l ∈ range (s b), N' k l*R' j l)-if i=j then τ else 0) (y : ℕ → ℝ) :
    ∃ x : ℕ → ℝ, quad n N y ≤ 2*∑ i ∈ range n, x i*y i-quad n R x := by
  subst hn
  --> hi : ∀ a < o B, ∀ s < l a, ix a s < o B
  --> hT : ∀ a < o B, ∀ b < o B, hat l ix c (fun i j => if i = j then 1 else 0) a b * d b = if a = b then 1 else 0
  --> hP : ∀ b < B, let R' := fun i j => hat l ix c R (o b + i) (o b + j) + if i = j then τ * ↑(o B) else 0; let N' := fun i j => … + if i = j then τ * ↑(o B) else 0; …
  --> ⊢ ∃ x, quad (o B) N y ≤ 2 * ∑ i ∈ range (o B), x i * y i - quad (o B) R x
  let z := fun a => ∑ k ∈ range (o B), spm l ix c a k*y k
  choose! ξ hξ using fun b hb => solveb hτ (hP b hb) fun i => z (o b+i)
  --> ξ : ℕ → ℕ → ℝ
  --> hξ : ∀ b < B, (quad (s b) (fun i j => d (o b + i) * hat l ix c N (o b + i) (o b + j) * d (o b + j) + if i = j then τ * ↑(o B) else 0) fun i => z (o b + i)) ≤ 2 * ∑ i ∈ range (s b), ξ b i * z (o b + i) - quad (s b) (fun i j => hat l ix c R (o b + i) (o b + j) + if i = j then τ * ↑(o B) else 0) (ξ b)
  let x := fun a => ξ (bl a) (a-o (bl a))
  have hx (b) (H : b<B) (i) (k : i<s b) : x (o b+i) = ξ b i := by simp [x, hb b H i k]
  refine ⟨fun k => ∑ i ∈ range (o B), x i*spm l ix c i k, ?_⟩
  --> ⊢ quad (o B) N y ≤ 2 * ∑ i ∈ range (o B), (fun k => ∑ i ∈ range (o B), x i * spm l ix c i k) i * y i - quad (o B) R fun k => ∑ i ∈ range (o B), x i * spm l ix c i k
  let T : Matrix (Fin (o B)) (Fin (o B)) ℝ := .of fun i j => spm l ix c i j
  let U : Matrix (Fin (o B)) (Fin (o B)) ℝ := .of fun i j => spm l ix c j i*d j
  have TU : T*U=1 := by
    ext a b; have := hT a a.2 b b.2
    --> a b : Fin (o B)
    --> this : hat l ix c (fun i j => if i = j then 1 else 0) ↑a ↑b * d ↑b = if ↑a = ↑b then 1 else 0
    --> ⊢ (T * U) a b = 1 a b
    rw [hat_eq (hi a a.2) (hi b b.2)] at this
    --> this : (∑ k ∈ range (o B), spm l ix c (↑a) k * ∑ j ∈ range (o B), (if k = j then 1 else 0) * spm l ix c (↑b) j) * d ↑b = if ↑a = ↑b then 1 else 0
    simp only [sum_range, Fin.val_inj] at this
    --> this : (∑ x, spm l ix c ↑a ↑x * ∑ x_1, (if x = x_1 then 1 else 0) * spm l ix c ↑b ↑x_1) * d ↑b = if a = b then 1 else 0
    simpa [Matrix.mul_apply, Matrix.one_apply, T, U, sum_mul, mul_assoc] using this
  have e1 : quad (o B) N y = quad (o B) (fun a b => d a*hat l ix c N a b*d b) z := by
    trans quad (o B) (hat l ix c N) fun a => d a*z a
    --> ⊢ quad (o B) N y = quad (o B) (hat l ix c N) fun a => d a * z a
    · rw [qhat hi]; refine qcx fun k hk => ?_
      --> k : ℕ;  hk : k < o B  ⊢ y k = ∑ i ∈ range (o B), d i * z i * spm l ix c i k
      have : U.mulVec (T.mulVec fun i => y i) ⟨k,hk⟩ = y k := by rw [Matrix.mulVec_mulVec, mul_eq_one_comm.1 TU]; /-> ⊢ Matrix.mulVec 1 (fun i => y ↑i) ⟨k, hk⟩ = y k -/ simp
      rw [← this]; simp only [z, sum_range, Matrix.mulVec, dotProduct, T, U, Matrix.of_apply]
      --> ⊢ ∑ i, spm l ix c (↑i) k * d ↑i * ∑ i_1, spm l ix c ↑i ↑i_1 * y ↑i_1 = ∑ i, (d ↑i * ∑ i_1, spm l ix c ↑i ↑i_1 * y ↑i_1) * spm l ix c (↑i) k
      exact sum_congr rfl fun _ _ => by ring
    --> ⊢ (quad (o B) (hat l ix c N) fun a => d a * z a) = quad (o B) (fun a b => d a * hat l ix c N a b * d b) z
    · exact sum_congr rfl fun _ _ => sum_congr rfl fun _ _ => by ring
  have e2 : ∑ k ∈ range (o B), (∑ i ∈ range (o B), x i*spm l ix c i k)*y k = ∑ i ∈ range (o B), x i*z i := by
    simp only [z, sum_mul, mul_sum, mul_assoc]; /-> ⊢ ∑ x_1 ∈ range (o B), ∑ x_2 ∈ range (o B), x x_2 * (spm l ix c x_2 x_1 * y x_1) = ∑ x_1 ∈ range (o B), ∑ i ∈ range (o B), x x_1 * (spm l ix c x_1 i * y i) -/ exact sum_comm
  rw [← qhat hi, e1, e2, sblocks h0 h]
  --> ⊢ quad (o B) (fun a b => d a * hat l ix c N a b * d b) z ≤ 2 * ∑ b ∈ range B, ∑ i ∈ range (s b), x (o b + i) * z (o b + i) - quad (o B) (hat l ix c R) x
  refine (qblocks h0 h hτ.le (fun b p i q e r t j u => ((hA b p i q e r).resolve_left t j u).2) z).trans (le_trans ?_
    (sub_le_sub_left (qblocks h0 h hτ.le (fun b p i q e r t j u => ((hA b p i q e r).resolve_left t j u).1) x) _))
  --> ⊢ (∑ b ∈ range B, quad (s b) (fun i j => d (o b + i) * hat l ix c N (o b + i) (o b + j) * d (o b + j) + if i = j then τ * ↑(o B) else 0) fun i => z (o b + i)) ≤ … - ∑ b ∈ range B, quad (s b) (fun i j => hat l ix c R (o b + i) (o b + j) + if i = j then τ * ↑(o B) else 0) fun i => x (o b + i)
  rw [mul_sum, ← sum_sub_distrib]
  --> ⊢ … ≤ ∑ x_1 ∈ range B, (2 * ∑ i ∈ range (s x_1), x (o x_1 + i) * z (o x_1 + i) - quad (s x_1) (fun i j => hat l ix c R (o x_1 + i) (o x_1 + j) + if i = j then τ * ↑(o B) else 0) fun i => x (o x_1 + i))
  refine sum_le_sum fun b H => (hξ b (mem_range.1 H)).trans_eq ?_
  --> b : ℕ;  H : b ∈ range B
  --> ⊢ 2 * ∑ i ∈ range (s b), ξ b i * z (o b + i) - quad (s b) (fun i j => hat l ix c R (o b + i) (o b + j) + if i = j then τ * ↑(o B) else 0) (ξ b) = 2 * ∑ i ∈ range (s b), x (o b + i) * z (o b + i) - quad (s b) (fun i j => hat l ix c R (o b + i) (o b + j) + if i = j then τ * ↑(o B) else 0) fun i => x (o b + i)
  rw [qcx (hx b (mem_range.1 H))]; congr 2
  --> ⊢ ∑ i ∈ range (s b), ξ b i * z (o b + i) = ∑ i ∈ range (s b), x (o b + i) * z (o b + i)
  exact sum_congr rfl fun i k => by rw [hx b (mem_range.1 H) i (mem_range.1 k)]
end X
end
end

-- Module OB
def OB.Facts : Prop :=
  (((Numerics.«eo» (5 : ℕ)) = (0 : ℕ)) ∧ (((82 : ℕ) ≤ (Numerics.«fm» (5 : ℕ))) ∧ (((Numerics.«ulo» (5 : ℕ)) = (0 : ℕ)) ∧ (((Numerics.«ulo» (0 : ℕ)) = (0 : ℕ)) ∧ (∀ «a» : ℕ, «a» < (5 : ℕ) → ((((Numerics.«eo» «a») + (Numerics.«fm» «a»)) ≤ (Numerics.«fm» (5 : ℕ))) ∧ ((if («a» < … (the rest restates the numerics in Lean)
section
noncomputable section
namespace X
open QM Finset Numerics
lemma dl_eq (i j) : dl i j = if i=j then 1 else 0 := by simp [dl]
lemma U5 (H : OB.Facts) (x) : Uu 5 x = ∑ a ∈ range 5, Uu a x := by
  obtain ⟨-,-,a,b,c⟩ := H.1
  --> a : ulo 5 = 0;  b : ulo 0 = 0
  --> c : ∀ a < 5, eo a + fm a ≤ fm 5 ∧ (if a < 4 then ulo (a + 1) else un 5) = ulo a + un a
  have := sblocks (o:=fun a => if a<5 then ulo a else un 5) (s:=un) (B:=5) (by simpa) (fun b h => by
    --> b : ℕ;  h : b < 5
    --> ⊢ (if b + 1 < 5 then ulo (b + 1) else un 5) = (if b < 5 then ulo b else un 5) + un b
    have := (c b h).2; simpa [h, show b+1<5 ↔ b<4 by omega] using this) fun j => uc j*gs (ua j) (uz j) x
  --> this : ∑ i ∈ range (if 5 < 5 then ulo 5 else un 5), uc i * gs (ua i) (uz i) x = ∑ b ∈ range 5, ∑ i ∈ range (un b), uc ((if b < 5 then ulo b else un 5) + i) * gs (ua ((if b < 5 then ulo b else un 5) + i)) (uz ((if b < 5 then ulo b else un 5) + i)) x
  simp only [Uu, cmb, a, zero_add]
  --> ⊢ ∑ x_1 ∈ range (un 5), uc x_1 * gs (ua x_1) (uz x_1) x = ∑ a ∈ range 5, ∑ x_1 ∈ range (un a), uc (ulo a + x_1) * gs (ua (ulo a + x_1)) (uz (ulo a + x_1)) x
  exact this.trans (sum_congr rfl fun b h => by simp only [mem_range.1 h, if_true])
lemma kf_nn {f} (hf : Trial f) : 0≤kf f f := by rw [kf_self hf]; unfold gradSq; positivity
lemma mol1 (O : OI.Facts) (C : CT.Facts) (H : OB.Facts) {f} (hf : Trial f) : quad 82 Fd (fun i => ip (Fn i) f) ≤ qf 5 f f := by
  obtain ⟨e5,f5,-,-,c⟩ := H.1
  --> e5 : eo 5 = 0;  f5 : 82 ≤ fm 5
  --> c : ∀ a < 5, eo a + fm a ≤ fm 5 ∧ (if a < 4 then ulo (a + 1) else un 5) = ulo a + un a
  obtain ⟨y,hy⟩ : ∃ y : ℕ → ℝ, ∀ i, ip (Fn i) f = y i := ⟨_, fun _ => rfl⟩
  have L := lehm O (by omega : 5<6) hf fun k => ∑ i ∈ range (fm 5), y i*Xd i k
  --> L : (2 * ∑ i ∈ range (fm 5), (∑ i_1 ∈ range (fm 5), y i_1 * Xd i_1 i) * ip (Fn (eo 5 + i)) f + quad (fm 5) (Nm 5) fun k => ∑ i ∈ range (fm 5), y i * Xd i k) + (qf 5 (rem 5 f fun k => ∑ i ∈ range (fm 5), y i * Xd i k) (rem 5 f fun k => ∑ i ∈ range (fm 5), y i * Xd i k) - cc 5 * ip (rem 5 f fun k => ∑ i ∈ range (fm 5), y i * Xd i k) (rem 5 f fun k => ∑ i ∈ range (fm 5), y i * Xd i k)) ≤ qf 5 f f
  have P := quad_nonneg H.2.2.1 y
  --> P : 0 ≤ quad (fm 5) (fun i j => 2 * Xd i j + ∑ k ∈ range (fm 5), Xd i k * NX j k - ∑ a ∈ range 5, ∑ k ∈ range (fm a), DD i (eo a + k) * DD j (eo a + k) - if i < 82 ∧ j < 82 then Fd i j else 0) y
  simp only [NX, quad_sub, quad_add, qconj] at P
  --> P : 0 ≤ (quad (fm 5) (fun i j => 2 * Xd i j) y + quad (fm 5) NT fun k => ∑ i ∈ range (fm 5), y i * Xd i k) - quad (fm 5) (fun i j => …) y - quad (fm 5) (fun i j => …) y
  simp only [quad_sum, quad_outer] at P
  --> P : 0 ≤ … - ∑ x ∈ range 5, ∑ x_1 ∈ range (fm x), (∑ i ∈ range (fm 5), DD i (eo x + x_1) * y i) * ∑ i ∈ range (fm 5), DD i (eo x + x_1) * y i - …
  rw [quad_mul, qrow] at P
  --> P : 0 ≤ (2 * ∑ k ∈ range (fm 5), (∑ i ∈ range (fm 5), y i * Xd i k) * y k + …) - … - …
  have hg := rem_trial 5 (fun k => ∑ i ∈ range (fm 5), y i*Xd i k) hf
  --> hg : Trial (rem 5 f fun k => ∑ i ∈ range (fm 5), y i * Xd i k)
  have e (k) (hk : k<fm 5) : ip (Fn k) (rem 5 f fun k => ∑ i ∈ range (fm 5), y i*Xd i k) = ∑ i ∈ range (fm 5), y i*DD i k := by
    have this (b) (hb : Trial b) : ip (Fn k) (fun x => f x+(-1)*b x) = ip (Fn k) f-ip b (Fn k) := by
      rw [ip_comm b]; simp only [ip, neg_one_mul, mul_add, mul_neg]; isplit; /-> ⊢ (∫ (a : Space), Fn k a * f a) + -∫ (a : Space), Fn k a * b a = (∫ (a : Space), Fn k a * f a) - ∫ (x : Space), Fn k x * b x -/ ring
    unfold rem
    --> ⊢ (ip (Fn k) fun x => f x + -1 * cmb (fm 5) (fun k => ∑ i ∈ range (fm 5), y i * Xd i k) (fun i => Fn (bo 5 + i)) x) = ∑ i ∈ range (fm 5), y i * DD i k
    rw [this _ (cmb_trial fun _ _ => Fn_trial _), ip_cmb (fun _ _ => Fn_trial _) (Fn_trial _)]
    --> ⊢ ip (Fn k) f - ∑ i ∈ range (fm 5), (∑ i_1 ∈ range (fm 5), y i_1 * Xd i_1 i) * ip (Fn (bo 5 + i)) (Fn k) = ∑ i ∈ range (fm 5), y i * DD i k
    simp [DD, dl_eq, mul_sub, hk, hy, SE, bil0, sum_mul, mul_sum, mul_assoc]; /-> ⊢ ∑ x ∈ range (fm 5), ∑ x_1 ∈ range (fm 5), y x_1 * (Xd x_1 x * ip (Fn (bo 5 + x)) (Fn k)) = ∑ x ∈ range (fm 5), ∑ i ∈ range (fm 5), y x * (Xd x i * ip (Fn (bo 5 + i)) (Fn k)) -/ exact sum_comm
  generalize rem 5 f _ = g at *
  --> g : Space → ℝ;  L : … + (qf 5 g g - cc 5 * ip g g) ≤ qf 5 f f;  hg : Trial g
  --> e : ∀ k < fm 5, ip (Fn k) g = ∑ i ∈ range (fm 5), y i * DD i k
  have A : ∑ a ∈ range 5, -∑ k ∈ range (fm a), (∑ i ∈ range (fm 5), y i*DD i (eo a+k))^2 ≤ ∑ a ∈ range 5, qf a g g :=
    sum_le_sum fun a ha => le_trans (le_of_eq (congrArg _ (sum_congr rfl fun k hk => by
      --> a : ℕ;  ha : a ∈ range 5;  k : ℕ;  hk : k ∈ range (fm a)
      --> ⊢ (∑ i ∈ range (fm 5), y i * DD i (eo a + k)) ^ 2 = ip (Fn (eo a + k)) g ^ 2
      rw [mem_range] at *; rw [e _ (by have := (c a ha).1; omega)]))) (atom O C (mem_range.1 ha) hg)
  have B : ∑ a ∈ range 5, qf a g g ≤ qf 5 g g-cc 5*ip g g := by
    simp only [qf, U5 H, sum_mul]; isplit; simp only [sum_add_distrib, ← sum_mul]
    --> ⊢ ((∑ i ∈ range 5, tt i) * kf g g + ∑ x ∈ range 5, ∫ (x_1 : Space), Uu x x_1 * (g x_1 * g x_1)) + (∑ i ∈ range 5, kk i) * ip g g ≤ (tt 5 * kf g g + ∑ i ∈ range 5, ∫ (a : Space), Uu i a * (g a * g a)) + kk 5 * ip g g - cc 5 * ip g g
    have : 0 ≤ ip g g := integral_nonneg fun _ => mul_self_nonneg _
    linarith [mul_le_mul_of_nonneg_right H.2.1.1 (kf_nn hg), mul_le_mul_of_nonneg_right H.2.1.2.1 this]
  have F : quad (fm 5) (fun i j => if i<82 ∧ j<82 then Fd i j else 0) y = quad 82 Fd y := by
    symm
    --> ⊢ quad 82 Fd y = quad (fm 5) (fun i j => if i < 82 ∧ j < 82 then Fd i j else 0) y
    refine sum_subset_zero_on_sdiff (range_mono f5) (fun k hk => by simp [mt mem_range.2 (mem_sdiff.1 hk).2]) fun i hi => sum_subset_zero_on_sdiff (range_mono f5) (fun k hk => by simp [mt mem_range.2 (mem_sdiff.1 hk).2]) fun j hj => by
      --> i : ℕ;  hi : i ∈ range 82;  j : ℕ;  hj : j ∈ range 82
      --> ⊢ y i * Fd i j * y j = y i * (fun i j => if i < 82 ∧ j < 82 then Fd i j else 0) i j * y j
      simp [mem_range.1 hi, mem_range.1 hj]
  rw [F, show NT = Nm 5 from rfl] at P
  --> P : 0 ≤ (… + quad (fm 5) (Nm 5) …) - … - quad 82 Fd y
  simp only [e5, zero_add, hy] at L ⊢
  --> L : (2 * ∑ x ∈ range (fm 5), (∑ i ∈ range (fm 5), y i * Xd i x) * y x + …) + (qf 5 g g - cc 5 * ip g g) ≤ qf 5 f f
  --> ⊢ (quad 82 Fd fun i => y i) ≤ qf 5 f f
  simp only [sum_neg_distrib, sq, mul_comm (y _) (DD _ _)] at A P
  --> A : -∑ x ∈ range 5, ∑ x_1 ∈ range (fm x), (∑ x_2 ∈ range (fm 5), DD x_2 (eo x + x_1) * y x_2) * ∑ x_2 ∈ range (fm 5), DD x_2 (eo x + x_1) * y x_2 ≤ ∑ a ∈ range 5, qf a g g
  linarith
def wf (x : Space) := ∑ j ∈ range 8, wc j*Real.exp (-|wa j| *‖x‖^2)
lemma wf_slow {E : Type*} [NormedAddCommGroup E] [NormedSpace ℝ E] [MeasurableSpace E] [BorelSpace E] {f : E → Space} (hf : Continuous f) :
    Slow fun x => wf (f x) := Slow.sum _ fun _ _ => (slow_exp hf _).const_mul _
def va (a : ℕ) (x : Space) := qq a*wf (x-ax (Rz a))-Zn a/‖x-ax (Rz a)‖
@[fun_prop] lemma va_w (a) : Weight (va a) := ((wf_slow (by fun_prop)).weight.const_mul _).sub (by fun_prop)
def v1 (x : Space) := ∑ a ∈ range 5, va a x
@[fun_prop] lemma v1_w : Weight v1 := Weight.sum _ fun _ _ => va_w _
lemma onebody (O : OI.Facts) (C : CT.Facts) (H : OB.Facts) {f} (hf : Test f) :
    e1*(∫ x, f x^2)+quad 82 Fd (fun i => ip (Fn i) f) ≤ form₁ v1 f f := by
  have M := mol1 O C H hf.trial
  --> M : (quad 82 Fd fun i => ip (Fn i) f) ≤ qf 5 f f
  obtain ⟨h0,h1,h2⟩ := H.2.2.2.1
  --> h0 : hm 0 = 0;  h1 : hm 24000 = 0
  --> h2 : ∀ a < 5, 0 < ep a ∧ ∀ i < 24000, k0 a ≤ PH a (hm i) (hm (i + 1)) 0 + ∑ k ∈ range 4, min 0 (PH a (hm i) (hm (i + 1)) (k + 1))
  have A (a) (ha : a ∈ range 5) : k0 a*(∫ x, f x^2)+(∫ x, Uu a x*f x^2) ≤ (∫ x, va a x*f x^2)+ep a*kf f f := by
    rw [mem_range] at ha
    --> ha : a < 5
    obtain ⟨e,c⟩ := h2 a ha
    --> e : 0 < ep a
    --> c : ∀ i < 24000, k0 a ≤ PH a (hm i) (hm (i + 1)) 0 + ∑ k ∈ range 4, min 0 (PH a (hm i) (hm (i + 1)) (k + 1))
    have : ∫ x, (k0 a*f x^2+Uu a x*f x^2) ≤ ∫ x, (va a x*f x^2+ep a/8*(1/‖x-ax (Rz a)‖^2*f x^2)) := by
      refine integral_mono_ae (by fun_prop) (by fun_prop) ?_
      --> ⊢ (fun x => k0 a * f x ^ 2 + Uu a x * f x ^ 2) ≤ᵐ[volume] fun x => …
      filter_upwards [volume.ae_ne (ax (Rz a))] with x hx
      --> x : Space;  hx : x ≠ ax (Rz a)
      --> ⊢ k0 a * f x ^ 2 + Uu a x * f x ^ 2 ≤ va a x * f x ^ 2 + ep a / 8 * (1 / ‖x - ax (Rz a)‖ ^ 2 * f x ^ 2)
      have := (((minorant_poles (r₀:=hm 0) (n:=4) (ep a/8) (-Zn a) (.inl (by positivity))).add (.sum (J:=8) fun j _ => minorant_gaussian (qq a*wc j) (abs_nonneg (wa j)))).add
        (.sum (J:=un a) fun j _ => minorant_gaussian (-uc (ulo a+j)) (ua_pos (ulo a+j)).le)).le (x:=‖x-ax (Rz a)‖) c (by omega) h0.ge
        (norm_pos_iff.2 (sub_ne_zero.2 hx)) (by simp [h0]) (.inl h1)
      --> this : k0 a ≤ ep a / 8 / ‖x - ax (Rz a)‖ ^ 2 + -Zn a / ‖x - ax (Rz a)‖ + ∑ j ∈ range 8, qq a * wc j * Real.exp (-|wa j| * ‖x - ax (Rz a)‖ ^ 2) + ∑ j ∈ range (un a), -uc (ulo a + j) * Real.exp (-ua (ulo a + j) * ‖x - ax (Rz a)‖ ^ 2)
      simp only [mul_assoc (qq a), ← mul_sum, neg_mul (uc _), sum_neg_distrib] at this
      --> this : k0 a ≤ … + qq a * ∑ i ∈ range 8, wc i * Real.exp (-|wa i| * ‖x - ax (Rz a)‖ ^ 2) + -∑ x_1 ∈ range (un a), uc (ulo a + x_1) * Real.exp (-ua (ulo a + x_1) * ‖x - ax (Rz a)‖ ^ 2)
      simp only [Uu_rad C ha, ut, va, wf]
      --> ⊢ k0 a * f x ^ 2 + (∑ j ∈ range (un a), uc (ulo a + j) * Real.exp (-ua (ulo a + j) * ‖x - ax (Rz a)‖ ^ 2)) * f x ^ 2 ≤ (qq a * ∑ j ∈ range 8, wc j * Real.exp (-|wa j| * ‖x - ax (Rz a)‖ ^ 2) - Zn a / ‖x - ax (Rz a)‖) * f x ^ 2 + …
      linear_combination f x^2*this
    isplit at this
    --> this : (k0 a * ∫ (a : Space), f a ^ 2) + ∫ (a_1 : Space), Uu a a_1 * f a_1 ^ 2 ≤ (∫ (a_1 : Space), va a a_1 * f a_1 ^ 2) + ep a / 8 * ∫ (a_1 : Space), 1 / ‖a_1 - ax (Rz a)‖ ^ 2 * f a_1 ^ 2
    rw [kf_self hf.trial]; /-> ⊢ … ≤ (∫ (x : Space), va a x * f x ^ 2) + ep a * ((∫ (x : Space), gradSq f x) / 2) -/ linarith [mul_le_mul_of_nonneg_left (hardy hf (ax (Rz a))) e.le]
  have B := sum_le_sum A
  --> B : ∑ i ∈ range 5, ((k0 i * ∫ (x : Space), f x ^ 2) + ∫ (x : Space), Uu i x * f x ^ 2) ≤ ∑ i ∈ range 5, ((∫ (x : Space), va i x * f x ^ 2) + ep i * kf f f)
  simp only [sum_add_distrib, ← sum_mul] at B
  --> B : ((∑ i ∈ range 5, k0 i) * ∫ (x : Space), f x ^ 2) + ∑ x ∈ range 5, ∫ (x_1 : Space), Uu x x_1 * f x_1 ^ 2 ≤ (∑ x ∈ range 5, ∫ (x_1 : Space), va x x_1 * f x_1 ^ 2) + (∑ i ∈ range 5, ep i) * kf f f
  rw [form₁_self v1_w hf.trial, ← kf_self hf.trial]
  --> ⊢ ((e1 * ∫ (x : Space), f x ^ 2) + quad 82 Fd fun i => ip (Fn i) f) ≤ kf f f + ∫ (x : Space), v1 x * f x ^ 2
  rw [qf, ip] at M
  --> M : (quad 82 Fd fun i => ip (Fn i) f) ≤ (tt 5 * kf f f + ∫ (x : Space), Uu 5 x * (f x * f x)) + kk 5 * ∫ (x : Space), f x * f x
  simp only [U5 H, v1, sum_mul, ← sq] at M ⊢
  --> M : (quad 82 Fd fun i => ip (Fn i) f) ≤ (tt 5 * kf f f + ∫ (x : Space), ∑ i ∈ range 5, Uu i x * f x ^ 2) + kk 5 * ∫ (x : Space), f x ^ 2
  --> ⊢ … ≤ kf f f + ∫ (x : Space), ∑ i ∈ range 5, va i x * f x ^ 2
  isplit at M ⊢
  --> M : (quad 82 Fd fun i => ip (Fn i) f) ≤ (tt 5 * kf f f + ∑ i ∈ range 5, ∫ (a : Space), Uu i a * f a ^ 2) + kk 5 * ∫ (x : Space), f x ^ 2
  --> ⊢ … ≤ kf f f + ∑ i ∈ range 5, ∫ (a : Space), va i a * f a ^ 2
  rw [e1]; /-> ⊢ (((∑ a ∈ range 5, k0 a - kk 5) * ∫ (x : Space), f x ^ 2) + quad 82 Fd fun i => ip (Fn i) f) ≤ … -/ linarith [mul_le_mul_of_nonneg_right H.2.1.2.2 (kf_nn hf.trial)]
end X
end
end

-- Module MOL
def MOL.Facts : Prop :=
  (∀ «p» : ℕ, «p» < (82 : ℕ) → (((Numerics.«orbL» (Numerics.«oparL» «p») (Numerics.«olocL» «p»)) = «p») ∧ (∀ «t» : ℕ, «t» < (Numerics.«olL» «p») → (((Numerics.«oiL» «p» «t») < (162 : ℕ)) ∧ ((Numerics.«ppar» ((0 : ℕ) + (Numerics.«oiL» «p» «t»))) = (Numerics.«oparL» «p»)))))) ∧
  True
section
noncomputable section
namespace X
open QM Finset Numerics
def phL (s p : ℕ) := cmb (olL p) (ovL s p) fun t => Lb (0+oiL p t)
@[fun_prop] lemma phL_trial (s p) : Trial (phL s p) := cmb_trial fun _ _ => Lb_trial _
lemma clL_eq (a b c) : clL a b (ppar c) = cls a b c := by unfold clL ppar cls; /-> ⊢ (pI a + pI b + (pI c % 2 + 2 * (pJ c % 2))) % 2 + 2 * ((pJ a + pJ b + (pI c % 2 + 2 * (pJ c % 2)) / 2) % 2) = (pI a + pI b + pI c) % 2 + 2 * ((pJ a + pJ b + pJ c) % 2) -/ omega
lemma moL (G : GA.Facts) (H : MOL.Facts) (s) {p q r u} (hp : p<82) (hq : q<82) (hr : r<82) (hu : u<82) :
    T4L s (pk p q) (pk r u) = W4 0 (phL s p) (phL s q) (phL s r) (phL s u) := by
  have L := Lb_trial; have P := phL_trial s
  --> L : ∀ (a : ℕ), Trial (Lb a);  P : ∀ (p : ℕ), Trial (phL s p)
  have C {f g h} (a : Trial f) (b : Trial g) (c : Trial h) (p) : W4 0 f g h (phL s p) = _ := W4_c a b c fun _ => L _
  --> C : ∀ {f g h : Space → ℝ}, Trial f → Trial g → Trial h → ∀ (p : ℕ), W4 0 f g h (phL s p) = ∑ i ∈ range (olL p), ovL s p i * W4 0 f g h (Lb (0 + oiL p i))
  have I {p t} (hp : p<82) (ht : t ∈ range (olL p)) := (H.1 p hp).2 t (mem_range.1 ht)
  --> I : ∀ {p t : ℕ}, p < 82 → t ∈ range (olL p) → oiL p t < 162 ∧ ppar (0 + oiL p t) = oparL p
  have e0 (k l) (h : k≤l) : EGL k l = erL k l := by
    unfold EGL ETL; /-> ⊢ (if k < 6602 ∨ 13202 < l then if k < l + 1 then erL k (l + 1 - 1) else erL (13202 - k) (13202 - (l + 1)) else if 13202 - k < 13202 - l then erL (13202 - k) (13202 - l - 1) else erL (13202 - (13202 - k)) (13202 - (13202 - l))) = erL k l -/ split_ifs <;> first | omega | (congr 1 <;> omega)
  have e1 (k l) : EGL (min k l) (max k l) = erL k l := by
    rw [e0 _ _ min_le_max]; rcases le_total k l with h|h <;> simp only [h, min_eq_left, min_eq_right, max_eq_left, max_eq_right]
    --> h : l ≤ k  ⊢ erL l k = erL k l
    simp only [erL, eriz_eq]; /-> ⊢ W4 0 (Lb (0 + pa l)) (Lb (0 + pb l)) (Lb (0 + pa k)) (Lb (0 + pb k)) = W4 0 (Lb (0 + pa k)) (Lb (0 + pb k)) (Lb (0 + pa l)) (Lb (0 + pb l)) -/ exact W4_s (L _) (L _) (L _) (L _)
  have t1 (k c p) (hc : c<162) (hp : p<82) : (if oparL p = cls (0+pa k) (0+pb k) (0+c) then T1L s k c (olocL p) else 0)
      = W4 0 (Lb (0+pa k)) (Lb (0+pb k)) (Lb (0+c)) (phL s p) := by
    rw [C (L _) (L _) (L _)]; split_ifs with h
    --> h : oparL p = cls (0 + pa k) (0 + pb k) (0 + c)
    --> ⊢ T1L s k c (olocL p) = ∑ i ∈ range (olL p), ovL s p i * W4 0 (Lb (0 + pa k)) (Lb (0 + pb k)) (Lb (0 + c)) (Lb (0 + oiL p i))
    · simp only [T1L, EHL, ← h, (H.1 p hp).1, hp, if_true, e1, erL, eriz_eq]
      --> ⊢ ∑ x ∈ range (olL p), ovL s p x * W4 0 (Lb (0 + pa k)) (Lb (0 + pb k)) (Lb (0 + pa (pk c (oiL p x)))) (Lb (0 + pb (pk c (oiL p x)))) = …
      refine sum_congr rfl fun t ht => congrArg _ ?_
      --> t : ℕ;  ht : t ∈ range (olL p)
      --> ⊢ W4 0 (Lb (0 + pa k)) (Lb (0 + pb k)) (Lb (0 + pa (pk c (oiL p t)))) (Lb (0 + pb (pk c (oiL p t)))) = W4 0 (Lb (0 + pa k)) (Lb (0 + pb k)) (Lb (0 + c)) (Lb (0 + oiL p t))
      exact pk_sym G (fun a b => W4 0 _ _ (Lb (0+a)) (Lb (0+b))) (fun _ _ => W4_r) hc (I hp ht).1
    --> h : ¬oparL p = cls (0 + pa k) (0 + pb k) (0 + c)
    --> ⊢ 0 = ∑ i ∈ range (olL p), ovL s p i * W4 0 (Lb (0 + pa k)) (Lb (0 + pb k)) (Lb (0 + c)) (Lb (0 + oiL p i))
    · refine (sum_eq_zero fun t ht => ?_).symm
      --> t : ℕ;  ht : t ∈ range (olL p)
      --> ⊢ ovL s p t * W4 0 (Lb (0 + pa k)) (Lb (0 + pb k)) (Lb (0 + c)) (Lb (0 + oiL p t)) = 0
      rw [← eriz_eq, eriz, (I hp ht).2, if_neg h, mul_zero]
  have lt {p q} (hp : p<82) (hq : q<82) : pa (pk p q)<82 ∧ pb (pk p q)<82 := by
    have := G.1 p (by omega) q (by omega); /-> this : pa (pk p q) = p ∧ pb (pk p q) = q ∨ pa (pk p q) = q ∧ pb (pk p q) = p -/ omega
  have t2 (k) : T2L s k (pk p q) = W4 0 (phL s p) (phL s q) (Lb (0+pa k)) (Lb (0+pb k)) := by
    rw [W4_s (P _) (P _) (L _) (L _)]
    --> ⊢ T2L s k (pk p q) = W4 0 (Lb (0 + pa k)) (Lb (0 + pb k)) (phL s p) (phL s q)
    refine Eq.trans ?_ (pk_sym G (fun a b => W4 0 _ _ (phL s a) (phL s b)) (fun _ _ => W4_r) (by omega) (by omega))
    --> ⊢ T2L s k (pk p q) = W4 0 (Lb (0 + pa k)) (Lb (0 + pb k)) (phL s (pa (pk p q))) (phL s (pb (pk p q)))
    have sz (c : Prop) [Decidable c] (n) (f : ℕ → ℝ) : (if c then ∑ t ∈ range n, f t else 0) = ∑ t ∈ range n, if c then f t else 0 := by simp
    rw [C (L _) (L _) (P _), T2L, sz]
    --> ⊢ (∑ t ∈ range (olL (pb (pk p q))), if oparL (pa (pk p q)) = clL (0 + pa k) (0 + pb k) (oparL (pb (pk p q))) then ovL s (pb (pk p q)) t * T1L s k (oiL (pb (pk p q)) t) (olocL (pa (pk p q))) else 0) = ∑ i ∈ range (olL (pb (pk p q))), ovL s (pb (pk p q)) i * W4 0 (Lb (0 + pa k)) (Lb (0 + pb k)) (phL s (pa (pk p q))) (Lb (0 + oiL (pb (pk p q)) i))
    refine sum_congr rfl fun t ht => ?_
    --> t : ℕ;  ht : t ∈ range (olL (pb (pk p q)))
    --> ⊢ (if … then … else 0) = ovL s (pb (pk p q)) t * W4 0 (Lb (0 + pa k)) (Lb (0 + pb k)) (phL s (pa (pk p q))) (Lb (0 + oiL (pb (pk p q)) t))
    rw [W4_r, ← t1 _ _ _ (I (lt hp hq).2 ht).1 (lt hp hq).1, mul_ite, mul_zero, ← (I (lt hp hq).2 ht).2, clL_eq]
  have t3 (a r) (ha : a<162) (hr : r<82) : T3L s (pk p q) a r = W4 0 (phL s p) (phL s q) (Lb (0+a)) (phL s r) := by
    rw [C (P _) (P _) (L _)]
    --> ⊢ T3L s (pk p q) a r = ∑ i ∈ range (olL r), ovL s r i * W4 0 (phL s p) (phL s q) (Lb (0 + a)) (Lb (0 + oiL r i))
    refine sum_congr rfl fun t ht => congrArg _ ?_
    --> t : ℕ;  ht : t ∈ range (olL r)
    --> ⊢ T2L s (pk a (oiL r t)) (pk p q) = W4 0 (phL s p) (phL s q) (Lb (0 + a)) (Lb (0 + oiL r t))
    rw [t2]
    --> ⊢ W4 0 (phL s p) (phL s q) (Lb (0 + pa (pk a (oiL r t)))) (Lb (0 + pb (pk a (oiL r t)))) = …
    exact pk_sym G (fun a b => W4 0 _ _ (Lb (0+a)) (Lb (0+b))) (fun _ _ => W4_r) ha (I hr ht).1
  refine Eq.trans ?_ (pk_sym G (fun a b => W4 0 _ _ (phL s a) (phL s b)) (fun _ _ => W4_r) (by omega) (by omega))
  --> ⊢ T4L s (pk p q) (pk r u) = W4 0 (phL s p) (phL s q) (phL s (pa (pk r u))) (phL s (pb (pk r u)))
  rw [C (P _) (P _) (P _)]
  --> ⊢ T4L s (pk p q) (pk r u) = ∑ i ∈ range (olL (pb (pk r u))), ovL s (pb (pk r u)) i * W4 0 (phL s p) (phL s q) (phL s (pa (pk r u))) (Lb (0 + oiL (pb (pk r u)) i))
  refine sum_congr rfl fun t ht => congrArg _ ?_
  --> t : ℕ;  ht : t ∈ range (olL (pb (pk r u)))
  --> ⊢ T3L s (pk p q) (oiL (pb (pk r u)) t) (pa (pk r u)) = W4 0 (phL s p) (phL s q) (phL s (pa (pk r u))) (Lb (0 + oiL (pb (pk r u)) t))
  rw [t3 _ _ (I (lt hr hu).2 ht).1 (lt hr hu).1, W4_r]
end X
end
end

-- Module RD
section
noncomputable section
namespace X
open QM Finset
section
variable {ι : Type} [Fintype ι] [DecidableEq ι]
def S4 (f : ι → ι → ι → ι → ℝ) := ∑ a, ∑ b, ∑ c, ∑ d, f a b c d
lemma S12 (f : ι → ι → ι → ι → ℝ) : S4 f = S4 fun a b c d => f b a c d := sum_comm
lemma S23 (f : ι → ι → ι → ι → ℝ) : S4 f = S4 fun a b c d => f a c b d := sum_congr rfl fun _ _ => sum_comm
lemma S34 (f : ι → ι → ι → ι → ℝ) : S4 f = S4 fun a b c d => f a b d c := sum_congr rfl fun _ _ => sum_congr rfl fun _ _ => sum_comm
lemma sos_alg (Q A B Γ : ι → ι → ι → ι → ℝ) (γ : ι → ι → ℝ) :
    S4 (fun p q r s => Q p q r s*(Γ p q r s+4*(if q=s then if p=r then 1 else 0 else 0)-2*(if p=s then if q=r then 1 else 0 else 0)
      -2*(if p=r then γ q s else 0)-2*(if q=s then γ p r else 0)+(if p=s then γ q r else 0)+(if q=r then γ p s else 0)))
    + S4 (fun p q r s => A p q r s*((if q=s then γ p r else 0)+Γ p s q r))
    + S4 (fun p q r s => B p q r s*(3*(if q=s then γ p r else 0)-2*Γ p s r q-Γ p s q r)) =
    S4 (fun a b c d => (Q a b c d+A a c d b-2*B a d c b-B a c d b)*Γ a b c d)
    + ∑ a, ∑ b, (∑ c, (Q c a b c+Q a c c b-2*Q c a c b-2*Q a c b c+A a c b c+3*B a c b c))*γ a b
    + ∑ p, ∑ q, (4*Q p q p q-2*Q p q q p) := by
  have e1 (A : ι → ι → ι → ι → ℝ) : S4 (fun p q r s => A p q r s*Γ p s q r) = S4 fun a b c d => A a c d b*Γ a b c d := by rw [S34, S23]
  have e2 : S4 (fun p q r s => B p q r s*Γ p s r q) = S4 fun a b c d => B a d c b*Γ a b c d := by rw [S34, S23, S34]
  have f1 (f : ι → ι → ι → ℝ) : ∑ a, ∑ c, ∑ b, f a b c*γ a b = ∑ a, ∑ b, ∑ c, f a b c*γ a b := sum_congr rfl fun _ _ => sum_comm
  have f2 (f : ι → ι → ι → ℝ) : ∑ c, ∑ a, ∑ b, f a b c*γ a b = ∑ a, ∑ b, ∑ c, f a b c*γ a b := by rw [sum_comm, f1]
  simp only [S4] at e1 e2 ⊢
  --> e1 : ∀ (A : ι → ι → ι → ι → ℝ), ∑ x, ∑ x_1, ∑ x_2, ∑ x_3, A x x_1 x_2 x_3 * Γ x x_3 x_1 x_2 = ∑ x, ∑ x_1, ∑ x_2, ∑ x_3, A x x_2 x_3 x_1 * Γ x x_1 x_2 x_3
  --> e2 : ∑ x, ∑ x_1, ∑ x_2, ∑ x_3, B x x_1 x_2 x_3 * Γ x x_3 x_2 x_1 = ∑ x, ∑ x_1, ∑ x_2, ∑ x_3, B x x_3 x_2 x_1 * Γ x x_1 x_2 x_3
  --> ⊢ (long)
  simp only [mul_add, mul_sub, sum_mul, add_mul, sub_mul, mul_assoc, mul_left_comm (Q ..), mul_left_comm (B ..), sum_add_distrib, sum_sub_distrib, ← mul_sum]
  simp only [mul_ite, mul_zero, mul_one, sum_ite_irrel, sum_const_zero, sum_ite_eq, mem_univ, if_true]
  linear_combination e1 A-e1 B-2*e2+f2 (fun a b c => Q c a b c)+f1 (fun a b c => Q a c c b)-2*f2 (fun a b c => Q c a c b)-2*f1 (fun a b c => Q a c b c)
    +f1 (fun a b c => A a c b c)+3*f1 (fun a b c => B a c b c)
end
abbrev SO := SpinOrbitals (fun p => p%2) (spinCount 12 6)
def so (p s : ℕ) := 2*p+s
variable (m : SO) (p q r s : ℕ)
def g1 := ∑ a ∈ range 2, m.γ (so p a) (so q a)
def g2 := ∑ a ∈ range 2, ∑ b ∈ range 2, m.Γ (so p a) (so q b) (so r a) (so s b)
lemma dso {a b} (ha : a<2) (hb : b<2) : SpinOrbitals.δ (so p a) (so q b) = if a=b then if p=q then 1 else 0 else 0 := by
  unfold SpinOrbitals.δ so; /-> ⊢ (if 2 * p + a = 2 * q + b then 1 else 0) = if a = b then if p = q then 1 else 0 else 0 -/ split_ifs <;> first | rfl | omega
lemma g1_c : g1 m p q = g1 m q p := sum_congr rfl fun _ _ => m.γ_comm ..
lemma g2_c : g2 m p q r s = g2 m r s p q := sum_congr rfl fun _ _ => sum_congr rfl fun _ _ => m.Γ_comm ..
lemma g2_s : g2 m p q r s = g2 m q p s r := by
  rw [g2, sum_comm]; /-> ⊢ ∑ y ∈ range 2, ∑ x ∈ range 2, SpinOrbitals.Γ m (so p x) (so q y) (so r x) (so s y) = g2 m q p s r -/ exact sum_congr rfl fun _ _ => sum_congr rfl fun _ _ => by rw [m.Γ_swap_left, m.Γ_swap_right, neg_neg]
def Gr (G : ℕ → ℕ → ℝ) : Prop := ∀ n A, Numerics.psd n A → 0 ≤ ∑ i ∈ range n, ∑ j ∈ range n, A i j*G i j
def vq (a b p q : ℕ) := m.c (so p a) (m.c (so q b) m.Ψ)
def vg (a b p q : ℕ) := m.c (so q b) (m.a (so p a) m.Ψ)
lemma iQ : ∑ a ∈ range 2, ∑ b ∈ range 2, inner ℝ (vq m a b p q) (vq m a b r s) = g2 m p q r s+4*(if q=s then if p=r then 1 else 0 else 0)-2*(if p=s then if q=r then 1 else 0 else 0)
      -2*(if p=r then g1 m q s else 0)-2*(if q=s then g1 m p r else 0)+(if p=s then g1 m q r else 0)+(if q=r then g1 m p s else 0) := by
  rw [g2_c, g1_c m q s, g1_c m p r, g1_c m q r, g1_c m p s]
  --> ⊢ … = (((((g2 m r s p q + …) - …) - 2 * if p = r then g1 m s q else 0) - 2 * if q = s then g1 m r p else 0) + if p = s then g1 m r q else 0) + if q = r then g1 m s p else 0
  simp only [vq, m.Q, g1, g2, sum_range_succ, sum_range_zero, zero_add]
  simp (disch := omega) only [dso, if_true, zero_ne_one, one_ne_zero, if_false]
  split_ifs <;> ring
def vE (p q : ℕ) := vg m 0 0 p q+vg m 1 1 p q
lemma g2_r : g2 m p q r s = -∑ a ∈ range 2, ∑ b ∈ range 2, m.Γ (so p a) (so q b) (so s b) (so r a) := by
  simp only [g2, ← sum_neg_distrib, ← m.Γ_swap_right]
lemma iG : inner ℝ (vE m p q) (vE m r s) = (if q=s then g1 m p r else 0)+g2 m p s q r := by
  simp only [vE, vg, inner_add_left, inner_add_right, m.G, g1, g2_r, sum_range_succ, sum_range_zero, zero_add]
  simp (disch := omega) only [dso, if_true, zero_ne_one, one_ne_zero, if_false]
  split_ifs <;> ring
lemma iT : inner ℝ (vg m 0 0 p q-vg m 1 1 p q) (vg m 0 0 r s-vg m 1 1 r s)+2*inner ℝ (vg m 0 1 p q) (vg m 0 1 r s)+2*inner ℝ (vg m 1 0 p q) (vg m 1 0 r s)
    = 3*(if q=s then g1 m p r else 0)-2*g2 m p s r q-g2 m p s q r := by
  rw [g2_r m p s q r]
  --> ⊢ … = … - -∑ a ∈ range 2, ∑ b ∈ range 2, SpinOrbitals.Γ m (so p a) (so s b) (so r b) (so q a)
  simp only [vg, inner_sub_left, inner_sub_right, m.G, g1, g2, sum_range_succ, sum_range_zero, zero_add]
  simp (disch := omega) only [dso, if_true, zero_ne_one, one_ne_zero, if_false]
  split_ifs <;> ring
lemma iE : inner ℝ (vE m p q) m.Ψ = g1 m p q := by
  simp [vE, vg, inner_add_left, m.adjoint, g1, sum_range_succ, SpinOrbitals.γ]
lemma iH : inner ℝ (m.c (so p 0) m.Ψ) (m.c (so q 0) m.Ψ)+inner ℝ (m.c (so p 1) m.Ψ) (m.c (so q 1) m.Ψ) = 2*(if p=q then 1 else 0)-g1 m p q := by
  rw [g1_c]
  --> ⊢ … = (2 * if p = q then 1 else 0) - g1 m q p
  simp (disch := omega) only [m.inner_c, m.normal, dso, if_true, g1, sum_range_succ, sum_range_zero, SpinOrbitals.γ]; /-> ⊢ (if p = q then 1 else 0) * 1 - inner ℝ ((m.a (so q 0)) m.Ψ) ((m.a (so p 0)) m.Ψ) + ((if p = q then 1 else 0) * 1 - inner ℝ ((m.a (so q 1)) m.Ψ) ((m.a (so p 1)) m.Ψ)) = (2 * if p = q then 1 else 0) - (0 + inner ℝ ((m.a (so q 0)) m.Ψ) ((m.a (so p 0)) m.Ψ) + inner ℝ ((m.a (so q 1)) m.Ψ) ((m.a (so p 1)) m.Ψ)) -/ ring
lemma contr (n) : ∑ q ∈ range n, g2 m p q p q ≤ 11*g1 m p p := by
  have K (a b) (ha : a<2) (hb : b<2) : ∑ q ∈ range n, m.Γ (so p a) (so q b) (so p a) (so q b) ≤ (spinCount 12 6 b-SpinOrbitals.δ a b)*m.γ (so p a) (so p a) := by
    have := m.psd_contraction b (I:=(range n).image fun q => so q b) (by simp [so]; omega) 1 (fun _ => so p a) fun _ => 1
    --> this : 0 ≤ ∑ i ∈ range 1, ∑ j ∈ range 1, 1 * (fun i j => (↑(spinCount 12 6 b) - SpinOrbitals.δ (so p a % 2) b) * SpinOrbitals.γ m (so p a) (so p a) - ∑ r ∈ image (fun q => so q b) (range n), SpinOrbitals.Γ m (so p a) r (so p a) r) i j * 1
    simp only [sum_range_one, show so p a%2=a by unfold so; omega] at this
    --> this : 0 ≤ 1 * ((↑(spinCount 12 6 b) - SpinOrbitals.δ a b) * SpinOrbitals.γ m (so p a) (so p a) - …) * 1
    rw [sum_image (by intro x _ y _; simp [so])] at this; /-> this : 0 ≤ 1 * (… - ∑ x ∈ range n, SpinOrbitals.Γ m (so p a) (so x b) (so p a) (so x b)) * 1 -/ linarith
  have a := K 0 0; have b := K 0 1; have c := K 1 0; have d := K 1 1
  --> a : 0 < 2 → 0 < 2 → ∑ q ∈ range n, SpinOrbitals.Γ m (so p 0) (so q 0) (so p 0) (so q 0) ≤ (↑(spinCount 12 6 0) - SpinOrbitals.δ 0 0) * SpinOrbitals.γ m (so p 0) (so p 0)
  --> b : 0 < 2 → 1 < 2 → ∑ q ∈ range n, SpinOrbitals.Γ m (so p 0) (so q 1) (so p 0) (so q 1) ≤ (↑(spinCount 12 6 1) - SpinOrbitals.δ 0 1) * SpinOrbitals.γ m (so p 0) (so p 0)
  --> c : 1 < 2 → 0 < 2 → ∑ q ∈ range n, SpinOrbitals.Γ m (so p 1) (so q 0) (so p 1) (so q 0) ≤ (↑(spinCount 12 6 0) - SpinOrbitals.δ 1 0) * SpinOrbitals.γ m (so p 1) (so p 1)
  --> d : 1 < 2 → 1 < 2 → ∑ q ∈ range n, SpinOrbitals.Γ m (so p 1) (so q 1) (so p 1) (so q 1) ≤ (↑(spinCount 12 6 1) - SpinOrbitals.δ 1 1) * SpinOrbitals.γ m (so p 1) (so p 1)
  norm_num [spinCount, SpinOrbitals.δ] at a b c d
  --> a : ∑ q ∈ range n, SpinOrbitals.Γ m (so p 0) (so q 0) (so p 0) (so q 0) ≤ 5 * SpinOrbitals.γ m (so p 0) (so p 0)
  --> b : ∑ q ∈ range n, SpinOrbitals.Γ m (so p 0) (so q 1) (so p 0) (so q 1) ≤ 6 * SpinOrbitals.γ m (so p 0) (so p 0)
  --> c : ∑ q ∈ range n, SpinOrbitals.Γ m (so p 1) (so q 0) (so p 1) (so q 0) ≤ 6 * SpinOrbitals.γ m (so p 1) (so p 1)
  --> d : ∑ q ∈ range n, SpinOrbitals.Γ m (so p 1) (so q 1) (so p 1) (so q 1) ≤ 5 * SpinOrbitals.γ m (so p 1) (so p 1)
  simp only [g1, g2, sum_range_succ, sum_range_zero, zero_add, sum_add_distrib]; /-> ⊢ ∑ x ∈ range n, SpinOrbitals.Γ m (so p 0) (so x 0) (so p 0) (so x 0) + ∑ x ∈ range n, SpinOrbitals.Γ m (so p 1) (so x 0) (so p 1) (so x 0) + (∑ x ∈ range n, SpinOrbitals.Γ m (so p 0) (so x 1) (so p 0) (so x 1) + ∑ x ∈ range n, SpinOrbitals.Γ m (so p 1) (so x 1) (so p 1) (so x 1)) ≤ 11 * (SpinOrbitals.γ m (so p 0) (so p 0) + SpinOrbitals.γ m (so p 1) (so p 1)) -/ linarith
lemma flat {M} (f : ℕ → ℕ → ℕ → ℝ) : ∑ P ∈ range (M*M), f P (P/M) (P%M) = ∑ p : Fin M, ∑ q : Fin M, f (p*M+q) p q := by
  simpa only [Nat.div_add_mod', sum_range] using sum_range_div_mod M M fun p q => f (p*M+q) p q
lemma flat4 {M} (f : ℕ → ℕ → ℕ → ℕ → ℕ → ℕ → ℝ) : ∑ P ∈ range (M*M), ∑ Q ∈ range (M*M), f P Q (P/M) (P%M) (Q/M) (Q%M) =
    S4 fun p q r s : Fin M => f (p*M+q) (r*M+s) p q r s := by
  rw [flat fun P p q => ∑ Q ∈ range (M*M), f P Q p q (Q/M) (Q%M)]
  --> ⊢ ∑ p, ∑ q, ∑ Q ∈ range (M * M), f (↑p * M + ↑q) Q (↑p) (↑q) (Q / M) (Q % M) = …
  exact sum_congr rfl fun p _ => sum_congr rfl fun q _ => flat fun Q r s => f (p*M+q) Q p q r s
lemma sos {M} (Z : ℕ → ℕ → ℕ → ℝ) (h : ∀ k<4, ∀ n≤M*M+1, Numerics.psd n (Z k)) (e : ℕ → ℝ) :
    let Y := fun k p q r s : ℕ => Z k (p*M+q) (r*M+s)
    0 ≤ S4 (fun a b c d : Fin M => (Y 0 a b c d+Y 1 a c d b-2*Y 2 a d c b-Y 2 a c d b-if (a:ℕ)=c ∧ (b:ℕ)=d then |e a| else 0)*g2 m a b c d)
    + ∑ a : Fin M, ∑ b : Fin M, ((∑ c ∈ range M, (Y 0 c a b c+Y 0 a c c b-2*Y 0 c a c b-2*Y 0 a c b c+Y 1 a c b c+3*Y 2 a c b c))
       +Z 1 (M*M) (a*M+b)+Z 1 (a*M+b) (M*M)-Z 3 a b+if (a:ℕ)=b then 11*|e a| else 0)*g1 m a b
    + (∑ p ∈ range M, ∑ q ∈ range M, (4*Y 0 p q p q-2*Y 0 p q q p)+Z 1 (M*M) (M*M)+2*∑ p ∈ range M, Z 3 p p) := by
  intro Y
  --> Y : ℕ → ℕ → ℕ → ℕ → ℕ → ℝ  ⊢ (long)
  have G (k) (hk : k<4) (v : ℕ → ℕ → Fock) : 0≤S4 fun p q r s : Fin M => Y k p q r s*inner ℝ (v p q) (v r s) :=
    (Fock.sum_inner_nonneg (h k hk (M*M) (by omega)) fun P => v (P/M) (P%M)).trans_eq (flat4 fun P Q p q r s => Z k P Q*inner ℝ (v p q) (v r s))
  have A := sos_alg (ι:=Fin M) (Y 0 · · · ·) (Y 1 · · · ·) (Y 2 · · · ·) (g2 m · · · ·) (g1 m · ·)
  simp only [← Fin.val_inj, ← iQ, ← iG, ← iT] at A
  have B := Fock.sum_inner_nonneg (h 1 (by omega) _ le_rfl) fun P => if P<M*M then vE m (P/M) (P%M) else m.Ψ
  --> B : 0 ≤ ∑ i ∈ range (M * M + 1), ∑ j ∈ range (M * M + 1), Z 1 i j * inner ℝ (if i < M * M then vE m (i / M) (i % M) else m.Ψ) (if j < M * M then vE m (j / M) (j % M) else m.Ψ)
  --> ⊢ (long)
  simp only [sum_range_succ, sum_add_distrib, lt_irrefl, if_false, m.normal] at B
  --> B : 0 ≤ ∑ x ∈ range (M * M), ∑ j ∈ range (M * M), Z 1 x j * inner ℝ (if x < M * M then vE m (x / M) (x % M) else m.Ψ) … + ∑ x ∈ range (M * M), Z 1 (M * M) x * inner ℝ m.Ψ (if x < M * M then vE m (x / M) (x % M) else m.Ψ) + (∑ x ∈ range (M * M), Z 1 x (M * M) * inner ℝ (if x < M * M then vE m (x / M) (x % M) else m.Ψ) m.Ψ + Z 1 (M * M) (M * M) * 1)
  --> ⊢ (long)
  simp (config := {contextual := true}) (disch := exact mem_range.1 ‹_›) only [if_pos] at B
  --> B : 0 ≤ ∑ x ∈ range (M * M), ∑ x_1 ∈ range (M * M), Z 1 x x_1 * inner ℝ (vE m (x / M) (x % M)) (vE m (x_1 / M) (x_1 % M)) + ∑ x ∈ range (M * M), Z 1 (M * M) x * inner ℝ m.Ψ (vE m (x / M) (x % M)) + (∑ x ∈ range (M * M), Z 1 x (M * M) * inner ℝ (vE m (x / M) (x % M)) m.Ψ + Z 1 (M * M) (M * M) * 1)
  --> ⊢ (long)
  simp only [real_inner_comm _ m.Ψ, iE] at B
  --> B : 0 ≤ … + ∑ x ∈ range (M * M), Z 1 (M * M) x * g1 m (x / M) (x % M) + (∑ x ∈ range (M * M), Z 1 x (M * M) * g1 m (x / M) (x % M) + Z 1 (M * M) (M * M) * 1)
  --> ⊢ (long)
  rw [flat4 fun P Q p q r s => Z 1 P Q*inner ℝ (vE m p q) (vE m r s), flat fun P p q => Z 1 P (M*M)*g1 m p q, flat fun P p q => Z 1 (M*M) P*g1 m p q] at B
  --> B : 0 ≤ (S4 fun p q r s => Z 1 (↑p * M + ↑q) (↑r * M + ↑s) * inner ℝ (vE m ↑p ↑q) (vE m ↑r ↑s)) + ∑ p, ∑ q, Z 1 (M * M) (↑p * M + ↑q) * g1 m ↑p ↑q + (∑ p, ∑ q, Z 1 (↑p * M + ↑q) (M * M) * g1 m ↑p ↑q + Z 1 (M * M) (M * M) * 1)
  --> ⊢ (long)
  have C0 (s) := Fock.sum_inner_nonneg (h 3 (by omega) M (by nlinarith)) fun p => m.c (so p s) m.Ψ
  --> C0 : ∀ (s : ℕ), 0 ≤ ∑ i ∈ range M, ∑ j ∈ range M, Z 3 i j * inner ℝ ((m.c (so i s)) m.Ψ) ((m.c (so j s)) m.Ψ)
  --> ⊢ (long)
  have C := add_nonneg (C0 0) (C0 1)
  --> C : 0 ≤ ∑ i ∈ range M, ∑ j ∈ range M, Z 3 i j * inner ℝ ((m.c (so i 0)) m.Ψ) ((m.c (so j 0)) m.Ψ) + ∑ i ∈ range M, ∑ j ∈ range M, Z 3 i j * inner ℝ ((m.c (so i 1)) m.Ψ) ((m.c (so j 1)) m.Ψ)
  --> ⊢ (long)
  simp only [← sum_add_distrib, ← mul_add, iH] at C
  --> C : 0 ≤ ∑ x ∈ range M, ∑ x_1 ∈ range M, Z 3 x x_1 * ((2 * if x = x_1 then 1 else 0) - g1 m x x_1)
  --> ⊢ (long)
  simp only [sum_range, Fin.val_inj] at C
  --> C : 0 ≤ ∑ x, ∑ x_1, Z 3 ↑x ↑x_1 * ((2 * if x = x_1 then 1 else 0) - g1 m ↑x ↑x_1)  ⊢ (long)
  simp only [mul_sub, sum_sub_distrib, mul_ite, mul_zero, sum_ite_eq, mem_univ, if_true, ← sum_mul] at C
  --> C : 0 ≤ (∑ i, Z 3 ↑i ↑i) * (2 * 1) - ∑ x, ∑ x_1, Z 3 ↑x ↑x_1 * g1 m ↑x ↑x_1  ⊢ (long)
  have D : ∑ a : Fin M, ∑ b : Fin M, |e a| *g2 m a b a b ≤ ∑ a : Fin M, 11*|e a| *g1 m a a := sum_le_sum fun a _ => by
    --> a : Fin M;  x✝ : a ∈ univ  ⊢ ∑ b, |e ↑a| * g2 m ↑a ↑b ↑a ↑b ≤ 11 * |e ↑a| * g1 m ↑a ↑a
    have := contr m a M; rw [sum_range] at this; rw [← mul_sum]; /-> this : ∑ i, g2 m ↑a ↑i ↑a ↑i ≤ 11 * g1 m ↑a ↑a  ⊢ |e ↑a| * ∑ i, g2 m ↑a ↑i ↑a ↑i ≤ 11 * |e ↑a| * g1 m ↑a ↑a -/ nlinarith [abs_nonneg (e a)]
  have q0 (a b) := G 0 (by omega) (vq m a b)
  --> q0 : ∀ (a b : ℕ), 0 ≤ S4 fun p q r s => Y 0 ↑p ↑q ↑r ↑s * inner ℝ (vq m a b ↑p ↑q) (vq m a b ↑r ↑s)
  --> ⊢ (long)
  have q1 (a b) := G 2 (by omega) (vg m a b)
  --> q1 : ∀ (a b : ℕ), 0 ≤ S4 fun p q r s => Y 2 ↑p ↑q ↑r ↑s * inner ℝ (vg m a b ↑p ↑q) (vg m a b ↑r ↑s)
  --> ⊢ (long)
  have q2 := G 2 (by omega) fun p q => vg m 0 0 p q-vg m 1 1 p q
  --> q2 : 0 ≤ S4 fun p q r s => Y 2 ↑p ↑q ↑r ↑s * inner ℝ (vg m 0 0 ↑p ↑q - vg m 1 1 ↑p ↑q) (vg m 0 0 ↑r ↑s - vg m 1 1 ↑r ↑s)
  --> ⊢ (long)
  simp only [S4, sum_range_succ, sum_range_zero, zero_add, mul_add, add_mul, sub_mul, mul_left_comm (Y ..) 2, sum_add_distrib, sum_sub_distrib, ← mul_sum] at A
  simp only [S4, sum_range, Fin.val_inj, add_mul, sub_mul, sum_add_distrib, sum_sub_distrib, ite_and, ite_mul, zero_mul, sum_ite_irrel, sum_const_zero, sum_ite_eq, mem_univ, if_true, ← mul_sum] at D ⊢
  --> D : ∑ x, |e ↑x| * ∑ i, g2 m ↑x ↑i ↑x ↑i ≤ ∑ a, 11 * |e ↑a| * g1 m ↑a ↑a  ⊢ (long)
  simp only [S4] at q0 q1 q2 B
  --> q0 : ∀ (a b : ℕ), 0 ≤ ∑ x, ∑ x_1, ∑ x_2, ∑ x_3, Y 0 ↑x ↑x_1 ↑x_2 ↑x_3 * inner ℝ (vq m a b ↑x ↑x_1) (vq m a b ↑x_2 ↑x_3)
  --> q1 : ∀ (a b : ℕ), 0 ≤ ∑ x, ∑ x_1, ∑ x_2, ∑ x_3, Y 2 ↑x ↑x_1 ↑x_2 ↑x_3 * inner ℝ (vg m a b ↑x ↑x_1) (vg m a b ↑x_2 ↑x_3)
  --> q2 : 0 ≤ ∑ x, ∑ x_1, ∑ x_2, ∑ x_3, Y 2 ↑x ↑x_1 ↑x_2 ↑x_3 * inner ℝ (vg m 0 0 ↑x ↑x_1 - vg m 1 1 ↑x ↑x_1) (vg m 0 0 ↑x_2 ↑x_3 - vg m 1 1 ↑x_2 ↑x_3)
  --> B : 0 ≤ ∑ x, ∑ x_1, ∑ x_2, ∑ x_3, Z 1 (↑x * M + ↑x_1) (↑x_2 * M + ↑x_3) * inner ℝ (vE m ↑x ↑x_1) (vE m ↑x_2 ↑x_3) + … + …
  --> ⊢ (long)
  simp only [Y] at A q0 q1 q2 ⊢
  --> q0 : ∀ (a b : ℕ), 0 ≤ ∑ x, ∑ x_1, ∑ x_2, ∑ x_3, Z 0 (↑x * M + ↑x_1) (↑x_2 * M + ↑x_3) * …
  --> q1 : ∀ (a b : ℕ), 0 ≤ ∑ x, ∑ x_1, ∑ x_2, ∑ x_3, Z 2 (↑x * M + ↑x_1) (↑x_2 * M + ↑x_3) * …
  --> q2 : 0 ≤ ∑ x, ∑ x_1, ∑ x_2, ∑ x_3, Z 2 (↑x * M + ↑x_1) (↑x_2 * M + ↑x_3) * …  ⊢ (long)
  linarith [q0 0 0, q0 0 1, q0 1 0, q0 1 1, q1 0 1, q1 1 0]
end X
end
end

-- Module SD
def SD.Facts : Prop :=
  ((∀ «r» : ℕ, «r» < (Numerics.«zrows») → (((Numerics.«zb» «r») < (Numerics.«zB»)) ∧ ((Numerics.«zl» «r») < (Numerics.«zsz» (Numerics.«zb» «r»))))) ∧ (∀ «k» : ℕ, «k» < (4 : ℕ) → (∀ «P» : ℕ, «P» < (6725 : ℕ) → (∀ «t» : ℕ, «t» < (Numerics.«zn» «k» «P») → ((Numerics.«zi» «k» «P» … (the rest restates the numerics in Lean)
section
noncomputable section
namespace X
open QM Finset Numerics
lemma ex_psd (H : SD.Facts) (k) (hk : k<4) (n) (hn : n≤82*82+1) : psd n (ex k) := fun y =>
  (quad_nonneg (psd_of_blocks (M:=ZZ) H.2.1 zb zl H.1.1) _).trans_eq (qhat (l:=zn k) (ix:=zi k) (c:=zc k) (m:=n) (fun a _ => H.1.2 k hk a (by omega)) _ y).symm
lemma pair_alg (H : SD.Facts) (y : ℕ → ℝ) : ∃ x : ℕ → ℝ, quad 6724 NN0 y ≤ 2*∑ i ∈ range 6724, x i*y i-quad 6724 RR x := by
  obtain ⟨-,-,-,⟨a,b,c,d⟩,e,f,g,-⟩ := H
  --> a : tof tB = 6724;  b : tof 0 = 0
  --> c : ∀ b < tB, tof (b + 1) = tof b + tsz b ∧ ∀ i < tsz b, tb (tof b + i) = b
  --> d : ∀ a < 6724, ∀ s < tn a, ti a s < 6724;  e : ∀ a < 6724, ∀ b < 6724, hI a b * td b = dl a b
  --> f : ∀ b < tB, ∀ i < tsz b, ∀ e < tB, b = e ∨ ∀ j < tsz e, |hR (tof b + i) (tof e + j)| ≤ tau ∧ |hN (tof b + i) (tof e + j)| ≤ tau
  --> g : ∀ b < tB, psd (tsz b) fun i j => RT (tof b + i) j - ∑ k ∈ range (tsz b), RT (tof b + i) k * NR (tof b + j) k - if i = j then tau else 0
  refine solveall (o:=tof) (s:=tsz) (bl:=tb) (l:=tn) (ix:=ti) (c:=tc) (d:=td) (τ:=tau) (by norm_num [tau]) a b (fun b h => (c b h).1) (fun b h => (c b h).2) d
    (by simpa only [hI, dl_eq, hat] using e) f (fun b hb => psd_congr (g b hb) fun i hi j hj => ?_) y
  --> b : ℕ;  hb : b < tB;  i : ℕ;  hi : i < tsz b;  j : ℕ;  hj : j < tsz b  ⊢ (long)
  have T := (c b hb).2
  --> T : ∀ i < tsz b, tb (tof b + i) = b  ⊢ (long)
  have R (i j) (hi : i<tsz b) (hj : j<tsz b) : RT (tof b+i) j = hat tn ti tc RR (tof b+i) (tof b+j)+if i=j then tau*6724 else 0 := by
    simp only [RT, T i hi, hj, if_true, add_right_inj, hR, hat]
  simp only [R i j hi hj, Nat.cast_ofNat]; congr 2
  --> ⊢ ∑ k ∈ range (tsz b), RT (tof b + i) k * NR (tof b + j) k = ∑ x ∈ range (tsz b), (hat tn ti tc RR (tof b + i) (tof b + x) + if i = x then tau * 6724 else 0) * ∑ x_1 ∈ range (tsz b), (td (tof b + x) * hat tn ti tc NN0 (tof b + x) (tof b + x_1) * td (tof b + x_1) + if x = x_1 then tau * 6724 else 0) * (hat tn ti tc RR (tof b + j) (tof b + x_1) + if j = x_1 then tau * 6724 else 0)
  refine sum_congr rfl fun k hk => ?_
  --> k : ℕ;  hk : k ∈ range (tsz b)
  --> ⊢ RT (tof b + i) k * NR (tof b + j) k = (hat tn ti tc RR (tof b + i) (tof b + k) + if i = k then tau * 6724 else 0) * ∑ x ∈ range (tsz b), (td (tof b + k) * hat tn ti tc NN0 (tof b + k) (tof b + x) * td (tof b + x) + if k = x then tau * 6724 else 0) * (hat tn ti tc RR (tof b + j) (tof b + x) + if j = x then tau * 6724 else 0)
  rw [mem_range] at hk
  --> hk : k < tsz b
  simp only [R i k hi hk, NR, T j hj, hk, if_true]; congr 1
  --> ⊢ ∑ x ∈ range (tsz b), NH (tof b + k) x * RT (tof b + j) x = …
  refine sum_congr rfl fun l hl => ?_
  --> l : ℕ;  hl : l ∈ range (tsz b)
  --> ⊢ NH (tof b + k) l * RT (tof b + j) l = (td (tof b + k) * hat tn ti tc NN0 (tof b + k) (tof b + l) * td (tof b + l) + if k = l then tau * 6724 else 0) * (hat tn ti tc RR (tof b + j) (tof b + l) + if j = l then tau * 6724 else 0)
  rw [mem_range] at hl
  --> hl : l < tsz b
  simp only [R j l hj hl, NH, T k hk, hl, if_true, add_right_inj, hN, hat]
lemma sdp (H : SD.Facts) (m : SO) : -c0 ≤ (∑ P ∈ range 6724, ∑ Q ∈ range 6724, NN0 P Q*g2 m (P/82) (P%82) (Q/82) (Q%82))/2
    + ∑ a ∈ range 82, ∑ b ∈ range 82, Fd a b*g1 m a b := by
  have A : 0 ≤ S4 (fun a b c d : Fin 82 => n4 a b c d*g2 m a b c d)+∑ a : Fin 82, ∑ b : Fin 82, o2 a b*g1 m a b+c0 := by
    simpa only [n4, o2, c0, Z4, Nat.reduceMul] using sos m (M:=82) ex (ex_psd H) ee
  have B := flat4 (M:=82) fun _ _ a b c d => (n4 a b c d+n4 b a d c)*g2 m a b c d
  --> B : ∑ P ∈ range (82 * 82), ∑ Q ∈ range (82 * 82), (n4 (P / 82) (P % 82) (Q / 82) (Q % 82) + n4 (P % 82) (P / 82) (Q % 82) (Q / 82)) * g2 m (P / 82) (P % 82) (Q / 82) (Q % 82) = S4 fun p q r s => (n4 ↑p ↑q ↑r ↑s + n4 ↑q ↑p ↑s ↑r) * g2 m ↑p ↑q ↑r ↑s
  have C : S4 (fun a b c d : Fin 82 => n4 b a d c*g2 m a b c d) = S4 fun a b c d : Fin 82 => n4 a b c d*g2 m a b c d := by
    rw [S12, S34]; congr 1; ext a b c d; /-> a b c d : Fin 82  ⊢ n4 ↑a ↑b ↑c ↑d * g2 m ↑b ↑a ↑d ↑c = n4 ↑a ↑b ↑c ↑d * g2 m ↑a ↑b ↑c ↑d -/ rw [g2_s]
  have D0 (s) := Fock.sum_inner_nonneg H.2.2.1 fun p => m.a (so p s) m.Ψ
  --> D0 : ∀ (s : ℕ), 0 ≤ ∑ i ∈ range 82, ∑ j ∈ range 82, (Fd i j - o2 i j) * inner ℝ ((m.a (so i s)) m.Ψ) ((m.a (so j s)) m.Ψ)
  have D := add_nonneg (D0 0) (D0 1)
  --> D : 0 ≤ ∑ i ∈ range 82, ∑ j ∈ range 82, (Fd i j - o2 i j) * inner ℝ ((m.a (so i 0)) m.Ψ) ((m.a (so j 0)) m.Ψ) + ∑ i ∈ range 82, ∑ j ∈ range 82, (Fd i j - o2 i j) * inner ℝ ((m.a (so i 1)) m.Ψ) ((m.a (so j 1)) m.Ψ)
  have e (p q) : inner ℝ (m.a (so p 0) m.Ψ) (m.a (so q 0) m.Ψ)+inner ℝ (m.a (so p 1) m.Ψ) (m.a (so q 1) m.Ψ) = g1 m p q := by
    simp [g1, sum_range_succ, SpinOrbitals.γ]
  simp only [← sum_add_distrib, ← mul_add, e] at D
  --> D : 0 ≤ ∑ x ∈ range 82, ∑ x_1 ∈ range 82, (Fd x x_1 - o2 x x_1) * g1 m x x_1
  simp only [Nat.reduceMul] at B
  --> B : ∑ x ∈ range 6724, ∑ Q ∈ range 6724, (n4 (x / 82) (x % 82) (Q / 82) (Q % 82) + n4 (x % 82) (x / 82) (Q % 82) (Q / 82)) * g2 m (x / 82) (x % 82) (Q / 82) (Q % 82) = …
  simp only [NN0]; rw [B]
  --> ⊢ -c0 ≤ (S4 fun p q r s => (n4 ↑p ↑q ↑r ↑s + n4 ↑q ↑p ↑s ↑r) * g2 m ↑p ↑q ↑r ↑s) / 2 + …
  simp only [sum_range, sub_mul, sum_sub_distrib, S4, add_mul, sum_add_distrib] at A C D ⊢
  --> A : 0 ≤ ∑ x, ∑ x_1, ∑ x_2, ∑ x_3, n4 ↑x ↑x_1 ↑x_2 ↑x_3 * g2 m ↑x ↑x_1 ↑x_2 ↑x_3 + ∑ a, ∑ b, o2 ↑a ↑b * g1 m ↑a ↑b + c0
  --> C : ∑ x, ∑ x_1, ∑ x_2, ∑ x_3, n4 ↑x_1 ↑x ↑x_3 ↑x_2 * g2 m ↑x ↑x_1 ↑x_2 ↑x_3 = ∑ x, ∑ x_1, ∑ x_2, ∑ x_3, n4 ↑x ↑x_1 ↑x_2 ↑x_3 * g2 m ↑x ↑x_1 ↑x_2 ↑x_3
  --> D : 0 ≤ ∑ i, ∑ i_1, Fd ↑i ↑i_1 * g1 m ↑i ↑i_1 - ∑ i, ∑ i_1, o2 ↑i ↑i_1 * g1 m ↑i ↑i_1
  --> ⊢ -c0 ≤ (∑ x, ∑ x_1, ∑ x_2, ∑ x_3, n4 ↑x ↑x_1 ↑x_2 ↑x_3 * g2 m ↑x ↑x_1 ↑x_2 ↑x_3 + ∑ x, ∑ x_1, ∑ x_2, ∑ x_3, n4 ↑x_1 ↑x ↑x_3 ↑x_2 * g2 m ↑x ↑x_1 ↑x_2 ↑x_3) / 2 + ∑ i, ∑ i_1, Fd ↑i ↑i_1 * g1 m ↑i ↑i_1
  linarith
end X
end
end

-- Module LB
def LB.Facts : Prop :=
  (((0 : ℕ) < (Numerics.«PN»)) ∧ (∀ «i» : ℕ, «i» < (Numerics.«PN») → (((0 : ℝ) < (Numerics.«lk» (Numerics.«pg» «i») (Numerics.«pg» («i» + (1 : ℕ))))) ∧ ((1 : ℝ) ≤ ((Numerics.«lk» (Numerics.«pg» «i») (Numerics.«pg» («i» + (1 : ℕ)))) * ((Numerics.«lv» (Numerics.«pg» «i») (Numerics.«pg» («i» + (1 : ℕ)))) + (Numerics.«cw»))))))) ∧
  ((∀ «j» : ℕ, «j» < (8 : ℕ) → ((0 : ℝ) ≤ (Numerics.«wc» «j»))) ∧ (∀ «p» : ℕ, «p» < (82 : ℕ) → (∀ «t» : ℕ, «t» < (Numerics.«flen» «p») → ((Numerics.«pK» (Numerics.«fidx» «p» «t»)) = (0 : ℕ))))) ∧
  (Numerics.psd (164 : ℕ) fun «p» «q» : ℕ => ((Numerics.«dl» «p» «q») - ((Numerics.«dl» («p» % (2 : ℕ)) («q» % (2 : ℕ))) * (Numerics.«bil» (0 : ℕ) («p» / (2 : ℕ)) («q» / (2 : ℕ)))))) ∧
  True
section
noncomputable section
namespace X
open QM Finset Numerics
lemma cover (g : ℕ → ℝ) {m x} (h0 : g 0≤x) (hm : g (m+1)=0) (hg : 0≤g m) : ∃ i < m+1, g i≤x ∧ (g (i+1)=0 ∨ x≤g (i+1)) := by
  by_contra! h
  --> h : ∀ i < m + 1, g i ≤ x → g (i + 1) ≠ 0 ∧ g (i + 1) < x  ⊢ False
  have : ∀ i ≤ m, g i≤x := by
    intro i; induction i with
    --> ⊢ 0 ≤ m → g 0 ≤ x
    | zero => exact fun _ => h0
    --> i : ℕ;  ih : i ≤ m → g i ≤ x  ⊢ i + 1 ≤ m → g (i + 1) ≤ x
    | succ i ih => exact fun k => (h i (by omega) (ih (by omega))).2.le
  exact (h m (by omega) (this m le_rfl)).1 hm
lemma mkc (r₀ j) : Minorant r₀ 2 (fun x => kc j*Real.exp (-|ka j| *x^2)) fun r R k => if ka j=0 then (if k=0 then kc j else 0) else qm_below_gaussian (kc j) |ka j| 2 r R k := by
  by_cases h : ka j=0
  --> h : ka j = 0
  · intro r R x _ _ _ _ _; /-> r R x : ℝ;  a✝⁴ : 0 ≤ r₀;  a✝³ : r₀ ≤ r;  a✝² : 0 < x;  a✝¹ : r ≤ x;  a✝ : r < R → x ≤ R  ⊢ ∑ k ∈ range (2 + 1), (fun r R k => …) r R k * (if r < R then (x ^ 2 - r ^ 2) / (R ^ 2 - r ^ 2) else 0) ^ k ≤ (fun x => kc j * Real.exp (-|ka j| * x ^ 2)) x -/ simp [h]
  --> h : ¬ka j = 0
  · simpa only [h, if_false] using minorant_gaussian (kc j) (abs_nonneg (ka j))
def vs (x : Space) := 1/‖x‖-wf x+cw
lemma kv (H : LB.Facts) {x : Space} (hx : x≠0) : 0<Kern 0 x ∧ 1≤Kern 0 x*vs x := by
  have nn (i) : 0≤pg i := by unfold pg; /-> ⊢ 0 ≤ if i = 0 ∨ PN ≤ i then 0 else |pm (i / 5) + (pm (i / 5 + 1) - pm (i / 5)) * ↑(i % 5) / 5| -/ split_ifs <;> simp
  obtain ⟨m,hm⟩ := Nat.exists_eq_add_one.2 H.1.1
  --> m : ℕ;  hm : PN = m + 1
  obtain ⟨i,hi,a,b⟩ := cover pg (m:=m) (x:=‖x‖) (by simp [pg]) (by simp [pg, hm]) (nn _)
  --> i : ℕ;  hi : i < m + 1;  a : pg i ≤ ‖x‖;  b : pg (i + 1) = 0 ∨ ‖x‖ ≤ pg (i + 1)
  obtain ⟨c,d⟩ := H.1.2 i (by omega)
  --> c : 0 < lk (pg i) (pg (i + 1));  d : 1 ≤ lk (pg i) (pg (i + 1)) * (lv (pg i) (pg (i + 1)) + cw)
  have p := norm_pos_iff.2 hx
  --> p : 0 < ‖x‖
  have A : lk (pg i) (pg (i+1)) ≤ _ := Minorant.le (g:=fun k => pg (i+k)) (m:=1) (n:=2) (.sum (J:=KN) fun j _ => mkc _ j)
    (fun k hk => by obtain rfl : k=0 := (by omega); exact le_rfl) one_pos (nn _) p a b
  --> A : lk (pg i) (pg (i + 1)) ≤ ∑ j ∈ range KN, kc j * Real.exp (-|ka j| * ‖x‖ ^ 2)
  have B : lv (pg i) (pg (i+1)) ≤ _ := Minorant.le (g:=fun k => pg (i+k)) (m:=1) (n:=2) ((minorant_poles 0 1 (by simp)).add (.sum (J:=8) fun j _ => minorant_gaussian (-wc j) (abs_nonneg (wa j))))
    (fun k hk => by obtain rfl : k=0 := (by omega); exact le_rfl) one_pos (nn _) p a b
  --> B : lv (pg i) (pg (i + 1)) ≤ 0 / ‖x‖ ^ 2 + 1 / ‖x‖ + ∑ j ∈ range 8, -wc j * Real.exp (-|wa j| * ‖x‖ ^ 2)
  simp only [neg_mul (wc _), sum_neg_distrib, zero_div] at B
  --> B : lv (pg i) (pg (i + 1)) ≤ 0 + 1 / ‖x‖ + -∑ x_1 ∈ range 8, wc x_1 * Real.exp (-|wa x_1| * ‖x‖ ^ 2)
  rw [Kern, if_pos rfl]
  --> ⊢ 0 < ∑ j ∈ range KN, kc j * Real.exp (-|ka j| * ‖x‖ ^ 2) ∧ 1 ≤ (∑ j ∈ range KN, kc j * Real.exp (-|ka j| * ‖x‖ ^ 2)) * vs x
  exact ⟨c.trans_le A, d.trans (mul_le_mul A (by unfold vs wf; linarith) (by nlinarith) (c.trans_le A).le)⟩
lemma vs_w {N} (i j : Fin N) : Weight fun x : Config N => vs (x i-x j) :=
  (Weight.sub (by fun_prop) (wf_slow (by fun_prop)).weight).add (by fun_prop)
lemma pair_gen {n} (e : ℕ → Config 2 → ℝ) (he : ∀ i, Rapid (e i)) {K V u : Config 2 → ℝ} (hK : Slow K) (hV : Weight V) (hu : Test u)
    (h : ∀ᵐ y, 0<K y ∧ 1≤K y*V y) (x : ℕ → ℝ) :
    2*∑ i ∈ range n, x i*(∫ y, e i y*u y)-quad n (fun i j => ∫ y, K y*(e i y*e j y)) x ≤ ∫ y, V y*u y^2 := by
  have : ∫ y, (2*∑ i ∈ range n, x i*(e i y*u y)-∑ i ∈ range n, ∑ j ∈ range n, x i*x j*(K y*(e i y*e j y))) ≤ ∫ y, V y*u y^2 := by
    refine integral_mono_ae (by fun_prop) (by fun_prop) (h.mono fun y ⟨a,b⟩ => ?_)
    --> y : Config 2;  x✝ : 0 < K y ∧ 1 ≤ K y * V y;  a : 0 < K y;  b : 1 ≤ K y * V y
    --> ⊢ (fun y => …) y ≤ (fun y => V y * u y ^ 2) y
    have : ∑ i ∈ range n, ∑ j ∈ range n, x i*x j*(K y*(e i y*e j y)) = K y*(∑ i ∈ range n, x i*e i y)^2 := by
      rw [sq, sum_mul_sum]; simp only [mul_sum]; /-> ⊢ … = ∑ x_1 ∈ range n, ∑ i ∈ range n, K y * (x x_1 * e x_1 y * (x i * e i y)) -/ exact sum_congr rfl fun _ _ => sum_congr rfl fun _ _ => by ring
    dsimp only; rw [this]; simp only [← mul_assoc, ← sum_mul]
    --> ⊢ (2 * ∑ i ∈ range n, x i * e i y) * u y - K y * (∑ i ∈ range n, x i * e i y) ^ 2 ≤ V y * u y ^ 2
    generalize ∑ i ∈ range n, x i*e i y = s
    --> s : ℝ  ⊢ 2 * s * u y - K y * s ^ 2 ≤ V y * u y ^ 2
    exact le_of_mul_le_mul_left (by linarith [sq_nonneg (K y*s-u y), mul_le_mul_of_nonneg_right b (sq_nonneg (u y))]) a
  isplit at this
  --> this : (2 * ∑ x_1 ∈ range n, x x_1 * ∫ (a : Config 2), e x_1 a * u a) - ∑ x_1 ∈ range n, ∑ x_2 ∈ range n, x x_1 * x x_2 * ∫ (a : Config 2), K a * (e x_1 a * e x_2 a) ≤ ∫ (y : Config 2), V y * u y ^ 2
  simpa only [quad, mul_right_comm _ _ (x _)] using this
lemma pairb (G : GA.Facts) (M : MOL.Facts) (S : SD.Facts) (H : LB.Facts) {u : Config 2 → ℝ} (hu : Test u) :
    quad 6724 NN0 (fun P => ∫ y, phL 0 (P/82) (y 0)*phL 0 (P%82) (y 1)*u y) ≤ ∫ y, vs (y 0-y 1)*u y^2 := by
  obtain ⟨x,hx⟩ := pair_alg S fun P => ∫ y, phL 0 (P/82) (y 0)*phL 0 (P%82) (y 1)*u y
  --> x : ℕ → ℝ
  --> hx : (quad 6724 NN0 fun P => ∫ (y : Config 2), phL 0 (P / 82) (y 0) * phL 0 (P % 82) (y 1) * u y) ≤ (2 * ∑ i ∈ range 6724, x i * ∫ (y : Config 2), phL 0 (i / 82) (y 0) * phL 0 (i % 82) (y 1) * u y) - quad 6724 RR x
  have K : Slow fun y : Config 2 => Kern 0 (y 0-y 1) := by
    simp only [Kern, if_true]; /-> ⊢ Slow fun y => ∑ j ∈ range KN, kc j * Real.exp (-|ka j| * ‖y 0 - y 1‖ ^ 2) -/ exact Slow.sum _ fun _ _ => (slow_exp (by fun_prop) _).const_mul _
  have R (p q) : Rapid fun y : Config 2 => phL 0 p (y 0)*phL 0 q (y 1) := by
    have k (f g : Space → ℝ) (_ : Rapid f) (_ : Rapid g) : Rapid fun y : Config 2 => f (y 0)*g (y 1) := by fun_prop
    exact k _ _ (phL_trial ..).rapid (phL_trial ..).rapid
  refine hx.trans (le_trans (le_of_eq (congrArg _ (quad_congr (fun P hP Q hQ => ?_) x))) (pair_gen _ (fun P => R (P/82) (P%82)) K (vs_w 0 1) hu
    (ae_distinct.mono fun y h => kv H (sub_ne_zero.2 (h 0 1 (by decide)))) x))
  --> P : ℕ;  hP : P < 6724;  Q : ℕ;  hQ : Q < 6724
  --> ⊢ RR P Q = ∫ (y : Config 2), Kern 0 (y 0 - y 1) * (… * (phL 0 (Q / 82) (y 0) * phL 0 (Q % 82) (y 1)))
  have I (k f g : Config 2 → ℝ) (_ : Slow k) (_ : Rapid f) (_ : Rapid g) : Integrable fun y => k y*(f y*g y) := by fun_prop
  rw [RR, moL G M _ (by omega) (by omega) (by omega) (by omega), (integral_two_particles (I _ _ _ K (R _ _) (R _ _))).1, W4]
  --> ⊢ ∫ (x : Space) (y : Space), phL 0 (P / 82) x * phL 0 (Q / 82) x * (phL 0 (P % 82) y * phL 0 (Q % 82) y) * Kern 0 (x - y) = ∫ (y : Space) (z : Space), Kern 0 (![y, z] 0 - ![y, z] 1) * (phL 0 (P / 82) (![y, z] 0) * phL 0 (P % 82) (![y, z] 1) * (phL 0 (Q / 82) (![y, z] 0) * phL 0 (Q % 82) (![y, z] 1)))
  congr 1; ext y; congr 1; ext z; simp; /-> y z : Space  ⊢ phL 0 (P / 82) y * phL 0 (Q / 82) y * (phL 0 (P % 82) z * phL 0 (Q % 82) z) * Kern 0 (y - z) = Kern 0 (y - z) * (phL 0 (P / 82) y * phL 0 (P % 82) z * (phL 0 (Q / 82) y * phL 0 (Q % 82) z)) -/ ring
lemma ax_d (a b) : ‖ax a-ax b‖ = |a-b| := by rw [← sq_eq_sq₀ (by positivity) (by positivity)]; simp [nsq]
lemma nuc_eq : nuclei = (List.range 5).map fun a => (Zn a, ax (Rz a)) := by
  simp [nuclei, List.range_succ, Zn, Rz, ax]
lemma nuc_sum (f : ℝ × Space → ℝ) : (nuclei.map f).sum = ∑ a ∈ range 5, f (Zn a, ax (Rz a)) := by
  simp [nuc_eq, List.range_succ, sum_range_succ, add_assoc]
lemma enn : nuclearRepulsion nuclei = ENN := by
  simp only [nuc_eq, ENN, show List.range 5 = [0,1,2,3,4] from rfl, List.map, nuclearRepulsion, ax_d, sum_range_succ]
  norm_num [Zn, Rz]
abbrev Mol := molecule 12 6 nuclei
lemma pot_le (H : LB.Facts) (x : Config 12) : LL-12*e1+c0+∑ i, v1 (x i)+∑ i, ∑ j ∈ Iio i, vs (x i-x j) ≤ Mol.potential x := by
  have K : PosKernel fun x y : Space => wf (x-y) := PosKernel.sum fun j hj => (posKernel_gaussian (abs_nonneg _)).const_mul (H.2.1.1 j (mem_range.1 hj))
  have O := K.onsager x (range 5) qq fun a => ax (Rz a)
  --> O : ∑ i, (∑ a ∈ range 5, qq a * wf (x i - ax (Rz a)) - wf (x i - x i) / 2) - (∑ a ∈ range 5, ∑ b ∈ range 5, qq a * wf (ax (Rz a) - ax (Rz b)) * qq b) / 2 ≤ ∑ i, ∑ j < i, wf (x i - x j)
  have a (a b) : wf (ax a-ax b) = wz (a-b) := by simp only [wf, wz, ax_d, sq_abs]
  have b : wf 0 = wz 0 := by simpa using a 0 0
  have c : ∑ i : Fin 12, ∑ j ∈ Iio i, cw = 66*cw := by simp [Fin.sum_univ_succ]; /-> ⊢ cw + ((1 + 1) * cw + ((1 + 1 + 1) * cw + ((1 + 1 + 1 + 1) * cw + ((1 + 1 + 1 + 1 + 1) * cw + ((1 + 1 + 1 + 1 + 1 + 1) * cw + ((1 + 1 + 1 + 1 + 1 + 1 + 1) * cw + ((1 + 1 + 1 + 1 + 1 + 1 + 1 + 1) * cw + ((1 + 1 + 1 + 1 + 1 + 1 + 1 + 1 + 1) * cw + ((1 + 1 + 1 + 1 + 1 + 1 + 1 + 1 + 1 + 1) * cw + (1 + 1 + 1 + 1 + 1 + 1 + 1 + 1 + 1 + 1 + 1) * cw))))))))) = 66 * cw -/ ring
  simp only [a, sub_self, b, sum_sub_distrib, sum_const, card_univ, Fintype.card_fin, nsmul_eq_mul] at O
  --> O : ∑ x_1, ∑ a ∈ range 5, qq a * wf (x x_1 - ax (Rz a)) - ↑12 * (wz 0 / 2) - (∑ x ∈ range 5, ∑ x_1 ∈ range 5, qq x * wz (Rz x - Rz x_1) * qq x_1) / 2 ≤ ∑ i, ∑ j < i, wf (x i - x j)
  simp only [molecule, coulomb, enn, nuc_sum, v1, va, vs, sum_add_distrib, sum_sub_distrib, c, LL]
  push_cast at O; /-> O : … - 12 * (wz 0 / 2) - … ≤ ∑ i, ∑ j < i, wf (x i - x j)  ⊢ (long) -/ linarith
lemma lower1 (G : GA.Facts) (O : OI.Facts) (C : CT.Facts) (B : OB.Facts) (M : MOL.Facts) (S : SD.Facts) (H : LB.Facts)
    {ψ : Config 12 → ℝ} (T : Test ψ) (P : Pauli 6 ψ) (N : ∫ x, ψ x^2=1) : LL ≤ Mol.energy ψ := by
  have F (p) (hp : p<82) : Fn p = phL 0 p := by
    ext x; unfold Fn phL cmb; /-> x : Space  ⊢ ∑ i ∈ range (flen p), fval p i * (fun t => Pr (fidx p t)) i x = ∑ i ∈ range (olL p), ovL 0 p i * (fun t => Lb (0 + oiL p t)) i x -/ exact sum_congr rfl fun t ht => by simp only [Pr, Lb, oiL, ovL, zero_add, H.2.1.2 p hp t (mem_range.1 ht)]
  have R (p) := (phL_trial 0 p).rapid
  --> R : ∀ (p : ℕ), Rapid (phL 0 p)
  obtain ⟨m,m1,m2⟩ := exists_spinOrbitals (n:=164) (f:=fun p => phL 0 (p/2)) (fun p => p%2) (by omega : 6≤12) P T.rapid N (fun _ _ => R _)
    (psd_congr H.2.2.1 fun p _ q _ => by rw [bil0, F _ (by omega), F _ (by omega)]; /-> p : ℕ;  x✝¹ : p < 164;  q : ℕ;  x✝ : q < 164  ⊢ dl p q - dl (p % 2) (q % 2) * ip (phL 0 (p / 2)) (phL 0 (q / 2)) = SpinOrbitals.δ p q - SpinOrbitals.δ (p % 2) (q % 2) * ∫ (y : Space), phL 0 (p / 2) y * phL 0 (q / 2) y -/ simp only [dl_eq, SpinOrbitals.δ, ip])
  --> m : SpinOrbitals (fun p => p % 2) (spinCount 12 6)
  --> m1 : ∀ p < 164, ∀ q < 164, p % 2 = q % 2 → m.γ p q = spinRdm₁ 6 ψ (p % 2) (phL 0 (p / 2)) (phL 0 (q / 2))
  --> m2 : ∀ p < 164, ∀ q < 164, ∀ r < 164, ∀ s < 164, p % 2 = r % 2 → q % 2 = s % 2 → m.Γ p q r s = spinRdm₂ 6 ψ (p % 2) (q % 2) (phL 0 (p / 2)) (phL 0 (q / 2)) (phL 0 (r / 2)) (phL 0 (s / 2))
  have d1 (p s) (h : s<2) : so p s/2=p := by unfold so; /-> ⊢ (2 * p + s) / 2 = p -/ omega
  have d2 (p s) (h : s<2) : so p s%2=s := by unfold so; /-> ⊢ (2 * p + s) % 2 = s -/ omega
  have A1 (s) (hs : s<2) : spinCount 12 6 s*e1+∑ a ∈ range 82, ∑ b ∈ range 82, Fd a b*m.γ (so a s) (so b s) ≤
      ∑ i with spin 6 i=s, ((∫ x, gradSqOf i ψ x)/2+∫ x, v1 (x i)*ψ x^2) := by
    refine le_trans (le_of_eq ?_) (lift_spin (t:=range 82) (M:=fun a b => -Fd a b) (e:=e1) (f:=Fn) s (by omega) T v1_w (fun _ _ => (Fn_trial _).rapid) fun u hu => ?_)
    --> ⊢ … = (↑(spinCount 12 6 s) * e1 * ∫ (x : Config 12), ψ x ^ 2) - ∑ a ∈ range 82, ∑ b ∈ range 82, -Fd a b * spinRdm₁ 6 ψ s (Fn a) (Fn b)
    · simp only [N, mul_one, neg_mul, sum_neg_distrib, sub_neg_eq_add]
      --> ⊢ … = ↑(spinCount 12 6 s) * e1 + ∑ x ∈ range 82, ∑ x_1 ∈ range 82, Fd x x_1 * spinRdm₁ 6 ψ s (Fn x) (Fn x_1)
      refine congrArg _ (sum_congr rfl fun a ha => sum_congr rfl fun b hb => ?_)
      --> a : ℕ;  ha : a ∈ range 82;  b : ℕ;  hb : b ∈ range 82
      --> ⊢ Fd a b * m.γ (so a s) (so b s) = Fd a b * spinRdm₁ 6 ψ s (Fn a) (Fn b)
      rw [mem_range] at *
      --> ha : a < 82;  hb : b < 82
      rw [m1, d1, d1, d2, F, F] <;> (try unfold so) <;> omega
    --> u : Space → ℝ;  hu : Test u
    --> ⊢ e1 * ∫ (y : Space), u y ^ 2 ≤ form₁ v1 u u + ∑ a ∈ range 82, ∑ b ∈ range 82, -Fd a b * ((∫ (y : Space), Fn a y * u y) * ∫ (y : Space), Fn b y * u y)
    · have := onebody O C B hu
      --> this : ((e1 * ∫ (x : Space), u x ^ 2) + quad 82 Fd fun i => ip (Fn i) u) ≤ form₁ v1 u u
      simp only [quad, ip, mul_comm _ (Fd _ _), mul_assoc] at this
      --> this : (e1 * ∫ (x : Space), u x ^ 2) + ∑ x ∈ range 82, ∑ j ∈ range 82, Fd x j * ((∫ (x_1 : Space), Fn x x_1 * u x_1) * ∫ (x : Space), Fn j x * u x) ≤ form₁ v1 u u
      simp only [neg_mul, sum_neg_distrib]; /-> ⊢ e1 * ∫ (y : Space), u y ^ 2 ≤ form₁ v1 u u + -∑ x ∈ range 82, ∑ x_1 ∈ range 82, Fd x x_1 * ((∫ (y : Space), Fn x y * u y) * ∫ (y : Space), Fn x_1 y * u y) -/ linarith
  have A2 (s t) (hs : s<2) (ht : t<2) : ∑ a ∈ range 6724, ∑ b ∈ range 6724, NN0 a b*m.Γ (so (a/82) s) (so (a%82) t) (so (b/82) s) (so (b%82) t) ≤
      ∑ i with spin 6 i=s, ∑ j with spin 6 j=t ∧ j≠i, ∫ x, vs (x i-x j)*ψ x^2 := by
    refine le_trans (le_of_eq ?_) (lift_pairs (I:=range 6724) (M:=NN0) (f:=fun a => phL 0 (a/82)) (g:=fun a => phL 0 (a%82)) s t P T (vs_w 0 1) (fun _ _ => ⟨R _, R _⟩) fun u hu _ => ?_)
    --> ⊢ … = ∑ a ∈ range 6724, ∑ b ∈ range 6724, NN0 a b * spinRdm₂ 6 ψ s t (phL 0 (a / 82)) (phL 0 (a % 82)) (phL 0 (b / 82)) (phL 0 (b % 82))
    · refine sum_congr rfl fun a ha => sum_congr rfl fun b hb => ?_
      --> a : ℕ;  ha : a ∈ range 6724;  b : ℕ;  hb : b ∈ range 6724
      --> ⊢ NN0 a b * m.Γ (so (a / 82) s) (so (a % 82) t) (so (b / 82) s) (so (b % 82) t) = NN0 a b * spinRdm₂ 6 ψ s t (phL 0 (a / 82)) (phL 0 (a % 82)) (phL 0 (b / 82)) (phL 0 (b % 82))
      rw [mem_range] at *
      --> ha : a < 6724;  hb : b < 6724
      rw [m2, d1, d1, d1, d1, d2, d2] <;> (try unfold so) <;> omega
    --> u : (Fin 2 → Space) → ℝ;  hu : Test u;  x✝ : s = t → Pauli 2 u
    --> ⊢ ∑ a ∈ range 6724, ∑ b ∈ range 6724, NN0 a b * ((∫ (y : Fin 2 → Space), phL 0 (a / 82) (y 0) * phL 0 (a % 82) (y 1) * u y) * ∫ (y : Fin 2 → Space), phL 0 (b / 82) (y 0) * phL 0 (b % 82) (y 1) * u y) ≤ ∫ (y : Config 2), vs (y 0 - y 1) * u y ^ 2
    · exact le_trans (le_of_eq (sum_congr rfl fun _ _ => sum_congr rfl fun _ _ => by ring)) (pairb G M S H hu)
  have X1 := add_spins (A1 0 (by omega)) (A1 1 (by omega))
  --> X1 : ↑(spinCount 12 6 0) * e1 + ∑ a ∈ range 82, ∑ b ∈ range 82, Fd a b * m.γ (so a 0) (so b 0) + (↑(spinCount 12 6 1) * e1 + ∑ a ∈ range 82, ∑ b ∈ range 82, Fd a b * m.γ (so a 1) (so b 1)) ≤ ∑ i, ((∫ (x : Config 12), gradSqOf i ψ x) / 2 + ∫ (x : Config 12), v1 (x i) * ψ x ^ 2)
  have X2 := sum_pairs_by_spin 6 fun i j : Fin 12 => ∫ x, vs (x i-x j)*ψ x^2
  --> X2 : ∑ i, ∑ j < i, ((∫ (x : Config 12), vs (x i - x j) * ψ x ^ 2) + ∫ (x : Config 12), vs (x j - x i) * ψ x ^ 2) = ∑ s ∈ range 2, ∑ t ∈ range 2, ∑ i with spin 6 i = s, ∑ j with spin 6 j = t ∧ j ≠ i, ∫ (x : Config 12), vs (x i - x j) * ψ x ^ 2
  have sy (i j : Fin 12) : (∫ x, vs (x i-x j)*ψ x^2)+(∫ x, vs (x j-x i)*ψ x^2) = 2*∫ x, vs (x i-x j)*ψ x^2 := by
    rw [two_mul]; congr 2; ext x; /-> x : Config 12  ⊢ vs (x j - x i) * ψ x ^ 2 = vs (x i - x j) * ψ x ^ 2 -/ simp only [vs, wf, norm_sub_rev (x i)]
  have r2 (f : ℕ → ℝ) : ∑ i ∈ range 2, f i = f 0+f 1 := by simp [sum_range_succ]
  simp only [sy, ← mul_sum, r2] at X2
  have D := sdp S m
  --> D : -c0 ≤ (∑ P ∈ range 6724, ∑ Q ∈ range 6724, NN0 P Q * g2 m (P / 82) (P % 82) (Q / 82) (Q % 82)) / 2 + ∑ a ∈ range 82, ∑ b ∈ range 82, Fd a b * g1 m a b
  simp only [g1, g2, r2, mul_add, sum_add_distrib] at D X1
  --> X1 : … ≤ ∑ x, (∫ (x_1 : Config 12), gradSqOf x ψ x_1) / 2 + ∑ x, ∫ (x_1 : Config 12), v1 (x_1 x) * ψ x_1 ^ 2
  have W : Weight Mol.potential := Weight.molecule ..
  have I (V : Config 12 → ℝ) (_ : Weight V) : Integrable fun x => V x*ψ x^2 := by fun_prop
  have I1 (i : Fin 12) := I (fun x => v1 (x i)) (by have := v1_w; /-> i : Fin 12;  this : Weight v1  ⊢ Weight fun x => v1 (x i) -/ fun_prop)
  --> I1 : ∀ (i : Fin 12), Integrable (fun x => v1 (x i) * ψ x ^ 2) volume
  have I2 (i j : Fin 12) := I _ (vs_w i j)
  --> I2 : ∀ (i j : Fin 12), Integrable (fun x => vs (x i - x j) * ψ x ^ 2) volume
  have V : ∫ x, ((LL-12*e1+c0)*ψ x^2+∑ i, v1 (x i)*ψ x^2+∑ i, ∑ j ∈ Iio i, vs (x i-x j)*ψ x^2) ≤ ∫ x, Mol.potential x*ψ x^2 :=
    integral_mono (((I _ (by fun_prop)).add (integrable_finsetSum _ fun i _ => I1 i)).add (integrable_finsetSum _ fun i _ => integrable_finsetSum _ fun j _ => I2 i j)) (I _ W) fun x => by
      --> x : Config 12
      --> ⊢ (LL - 12 * e1 + c0) * ψ x ^ 2 + ∑ i, v1 (x i) * ψ x ^ 2 + ∑ i, ∑ j < i, vs (x i - x j) * ψ x ^ 2 ≤ Mol.potential x * ψ x ^ 2
      simp only [← sum_mul, ← add_mul]; /-> ⊢ (LL - 12 * e1 + c0 + ∑ i, v1 (x i) + ∑ i, ∑ i_1 < i, vs (x i - x i_1)) * ψ x ^ 2 ≤ Mol.potential x * ψ x ^ 2 -/ exact mul_le_mul_of_nonneg_right (pot_le H x) (sq_nonneg _)
  rw [integral_add, integral_add, integral_const_mul, N, integral_finsetSum _ fun i _ => I1 i, integral_finsetSum _ fun i _ => integrable_finsetSum _ fun j _ => I2 i j] at V
  --> V : ((LL - 12 * e1 + c0) * 1 + ∑ i, ∫ (a : Config 12), v1 (a i) * ψ a ^ 2) + ∑ i, ∫ (a : Config 12), ∑ i_1 < i, vs (a i - a i_1) * ψ a ^ 2 ≤ …
  · simp only [integral_finsetSum _ fun j _ => I2 _ j] at V
    --> V : … + ∑ x, ∑ i < x, ∫ (a : Config 12), vs (a x - a i) * ψ a ^ 2 ≤ …
    rw [energy_eq W T.trial]
    --> ⊢ LL ≤ ∑ i, (∫ (x : Config 12), gradSqOf i ψ x) / (2 * Mol.mass i) + ∫ (x : Fin 12 → Space), Mol.potential x * ψ x ^ 2
    simp only [show ∀ i, Mol.mass i=1 from fun _ => rfl, mul_one]
    --> ⊢ LL ≤ ∑ x, (∫ (x_1 : Config 12), gradSqOf x ψ x_1) / 2 + ∫ (x : Fin 12 → Space), Mol.potential x * ψ x ^ 2
    simp only [show spinCount 12 6 0=6 from rfl, show spinCount 12 6 1=6 from rfl, Nat.cast_ofNat] at X1
    --> X1 : 6 * e1 + … + (6 * e1 + …) ≤ …
    have a := A2 0 0 (by omega) (by omega); have b := A2 0 1 (by omega) (by omega); have c := A2 1 0 (by omega) (by omega); have d := A2 1 1 (by omega) (by omega)
    --> a : ∑ a ∈ range 6724, ∑ b ∈ range 6724, NN0 a b * m.Γ (so (a / 82) 0) (so (a % 82) 0) (so (b / 82) 0) (so (b % 82) 0) ≤ ∑ i with spin 6 i = 0, ∑ j with spin 6 j = 0 ∧ j ≠ i, ∫ (x : Config 12), vs (x i - x j) * ψ x ^ 2
    --> b : ∑ a ∈ range 6724, ∑ b ∈ range 6724, NN0 a b * m.Γ (so (a / 82) 0) (so (a % 82) 1) (so (b / 82) 0) (so (b % 82) 1) ≤ ∑ i with spin 6 i = 0, ∑ j with spin 6 j = 1 ∧ j ≠ i, ∫ (x : Config 12), vs (x i - x j) * ψ x ^ 2
    --> c : ∑ a ∈ range 6724, ∑ b ∈ range 6724, NN0 a b * m.Γ (so (a / 82) 1) (so (a % 82) 0) (so (b / 82) 1) (so (b % 82) 0) ≤ ∑ i with spin 6 i = 1, ∑ j with spin 6 j = 0 ∧ j ≠ i, ∫ (x : Config 12), vs (x i - x j) * ψ x ^ 2
    --> d : ∑ a ∈ range 6724, ∑ b ∈ range 6724, NN0 a b * m.Γ (so (a / 82) 1) (so (a % 82) 1) (so (b / 82) 1) (so (b % 82) 1) ≤ ∑ i with spin 6 i = 1, ∑ j with spin 6 j = 1 ∧ j ≠ i, ∫ (x : Config 12), vs (x i - x j) * ψ x ^ 2
    linear_combination V+X1+D+(a+b+c+d-X2)/2
  --> V : (∫ (a : Config 12), (LL - 12 * e1 + c0) * ψ a ^ 2 + ∑ i, v1 (a i) * ψ a ^ 2) + ∫ (a : Config 12), ∑ i, ∑ j < i, vs (a i - a j) * ψ a ^ 2 ≤ …
  --> ⊢ Integrable (fun a => (LL - 12 * e1 + c0) * ψ a ^ 2) volume
  · exact I _ (by fun_prop)
  --> V : (∫ (a : Config 12), (LL - 12 * e1 + c0) * ψ a ^ 2 + ∑ i, v1 (a i) * ψ a ^ 2) + ∫ (a : Config 12), ∑ i, ∑ j < i, vs (a i - a j) * ψ a ^ 2 ≤ …
  --> ⊢ Integrable (fun a => ∑ i, v1 (a i) * ψ a ^ 2) volume
  · exact integrable_finsetSum _ fun i _ => I1 i
  --> ⊢ Integrable (fun x => (LL - 12 * e1 + c0) * ψ x ^ 2 + ∑ i, v1 (x i) * ψ x ^ 2) volume
  · exact (I _ (by fun_prop)).add (integrable_finsetSum _ fun i _ => I1 i)
  --> ⊢ Integrable (fun x => ∑ i, ∑ j < i, vs (x i - x j) * ψ x ^ 2) volume
  · exact integrable_finsetSum _ fun i _ => integrable_finsetSum _ fun j _ => I2 i j
end X
end
end

-- Module UO
def UO.Facts : Prop :=
  (∀ «z» : ℕ, «z» < (4 : ℕ) → (∀ «i» : ℕ, «i» < (Numerics.«gn» «z») → ((0 : ℝ) < (Numerics.«GW» «z» «i» «i»)))) ∧
  (∀ «t» : ℕ, «t» < (57 : ℕ) → (((Numerics.«pI» ((162 : ℕ) + «t»)) = (0 : ℕ)) ∧ ((Numerics.«pJ» ((162 : ℕ) + «t»)) = (0 : ℕ)))) ∧
  (∀ «t» : ℕ, «t» < (21 : ℕ) → (((Numerics.«pI» ((162 : ℕ) + ((57 : ℕ) + «t»))) = (1 : ℕ)) ∧ (((Numerics.«pJ» ((162 : ℕ) + ((57 : ℕ) + «t»))) = (0 : ℕ)) ∧ (((Numerics.«pI» ((162 : ℕ) + ((78 : ℕ) + «t»))) = (0 : ℕ)) ∧ (((Numerics.«pJ» ((162 : ℕ) + ((78 : ℕ) + «t»))) = (1 : ℕ)) ∧ ((Numerics.«sh» ((162 : ℕ) + ((78 : ℕ) + «t»))) = (Numerics.«sh» ((162 : ℕ) + ((57 : ℕ) + «t»))))))))) ∧
  True
section
noncomputable section
namespace X
open QM Finset Numerics
lemma us_eq (a b) : ip (Lb a) (Lb b) = us a b := by
  simp only [ip, Lb, Gt]; rw [gto_overlap (sp_pos _ _)]; /-> ⊢ ∏ k, qm_overlap (ea (sh a)) ((ax (ez (sh a))).ofLp k) (![pI a, pJ a, 0] k) (ea (sh b)) ((ax (ez (sh b))).ofLp k) (![pI b, pJ b, 0] k) = us a b -/ simp [Fin.prod_univ_three, us]
lemma uv_eq (a b C) : ∫ x, 1/‖x-ax C‖*(Lb a x*Lb b x) = uv a b C := by
  have hp := sp_pos (sh a) (sh b)
  --> hp : 0 < sp (sh a) (sh b)
  simp only [Lb_mul, mul_left_comm _ (sK _ _), integral_const_mul, Gp]
  --> ⊢ sK (sh a) (sh b) * ∫ (a_1 : Space), 1 / ‖a_1 - ax C‖ * (gto (sp (sh a) (sh b)) (ax (sP (sh a) (sh b))) ![pI a + pI b, pJ a + pJ b, 0] a_1 * gto 0 (ax (sP (sh a) (sh b))) ![0, 0, 0] a_1) = uv a b C
  rw [gto_potential (by simpa) (by fun_prop)]
  --> ⊢ (sK (sh a) (sh b) * hermiteSum (sp (sh a) (sh b)) (ax (sP (sh a) (sh b))) ![pI a + pI b, pJ a + pJ b, 0] 0 (ax (sP (sh a) (sh b))) ![0, 0, 0] fun t => ∫ (x : Space), 1 / ‖x - ax C‖ * hermiteGauss (sp (sh a) (sh b) + 0) t (productCentre (sp (sh a) (sh b)) (ax (sP (sh a) (sh b))) 0 (ax (sP (sh a) (sh b))) - x)) = uv a b C
  simp only [hsum, pcen, add_zero, coul_h hp, uv, ub, pw]
def vn (y : Space) := -∑ a ∈ range 5, Zn a*(1/‖y-ax (Rz a)‖)
lemma vn_w : Weight vn := by unfold vn; fun_prop
lemma uh_eq (a b) : form₁ vn (Lb (162+a)) (Lb (162+b)) = uh a b := by
  rw [uh]; generalize 162+a = a; generalize 162+b = b
  --> ⊢ form₁ vn (Lb a) (Lb b) = uk a b - ∑ c ∈ range 5, Zn c * uv a b (Rz c)
  rw [form₁_eq vn_w (Lb_trial _) (Lb_trial _), sub_eq_add_neg]; congr 1
  --> ⊢ ∑ k, (∫ (x : Space), pd (unit k) (Lb a) x * pd (unit k) (Lb b) x) / 2 = uk a b
  · simp only [Lb, Gt, gto_slopes (sp_pos _ _)]; simp [Fin.sum_univ_three, Fin.prod_univ_three, uk]; ring
  --> ⊢ ∫ (x : Space), vn x * (Lb a x * Lb b x) = -∑ c ∈ range 5, Zn c * uv a b (Rz c)
  · simp only [vn, neg_mul, sum_mul, mul_assoc, ← uv_eq]; /-> ⊢ ∫ (x : Space), -∑ x_1 ∈ range 5, Zn x_1 * (1 / ‖x - ax (Rz x_1)‖ * (Lb a x * Lb b x)) = -∑ x ∈ range 5, Zn x * ∫ (x_1 : Space), 1 / ‖x_1 - ax (Rz x)‖ * (Lb a x_1 * Lb b x_1) -/ isplit
lemma gs_orth (H : UO.Facts) {z i j} (hz : z<4) (hi : i<gn z) (hj : j<gn z) :
    ∑ p ∈ range (gM z), ∑ q ∈ range (gM z), GU z i p*GS z p q*GU z j q = if i=j then 1 else 0 := by
  have := (orbitals_of_gramSchmidt (M:=gM z) (n:=gn z) (U:=GU z) (b:=fun p => Lb (162+(57*(z%2)+p))) (fun _ _ => Lb_trial _) (GS z) (UC z) (GW z)
    (fun _ _ _ _ => us_eq _ _) (fun _ _ _ _ => by rw [GW]) (fun _ _ => by rw [GU]) (H.1 z hz)).overlap i hi j hj
  --> this : ∫ (y : Space), combine (gM z) (fun p => Lb (162 + (57 * (z % 2) + p))) (GU z) i y * combine (gM z) (fun p => Lb (162 + (57 * (z % 2) + p))) (GU z) j y = if i = j then 1 else 0
  rw [← this]; simp only [GS, ← us_eq]; /-> ⊢ ∑ x ∈ range (gM z), ∑ x_1 ∈ range (gM z), GU z i x * ip (Lb (162 + (57 * (z % 2) + x))) (Lb (162 + (57 * (z % 2) + x_1))) * GU z j x_1 = ∫ (y : Space), combine (gM z) (fun p => Lb (162 + (57 * (z % 2) + p))) (GU z) i y * combine (gM z) (fun p => Lb (162 + (57 * (z % 2) + p))) (GU z) j y -/ exact (ip_cc (fun _ => Lb_trial _) fun _ => Lb_trial _).symm
end X
end
end

-- Module MOU
def MOU.Facts : Prop :=
  (∀ «p» : ℕ, «p» < (48 : ℕ) → (((Numerics.«orbU» (Numerics.«oparU» «p») (Numerics.«olocU» «p»)) = «p») ∧ (∀ «t» : ℕ, «t» < (Numerics.«olU» «p») → (((Numerics.«oiU» «p» «t») < (162 : ℕ)) ∧ ((Numerics.«ppar» ((162 : ℕ) + (Numerics.«oiU» «p» «t»))) = (Numerics.«oparU» «p»)))))) ∧
  True
section
noncomputable section
namespace X
open QM Finset Numerics
def phU (s p : ℕ) := cmb (olU p) (ovU s p) fun t => Lb (162+oiU p t)
@[fun_prop] lemma phU_trial (s p) : Trial (phU s p) := cmb_trial fun _ _ => Lb_trial _
lemma clU_eq (a b c) : clU a b (ppar c) = cls a b c := by unfold clU ppar cls; omega
lemma moU (G : GA.Facts) (H : MOU.Facts) (s) {p q r u} (hp : p<48) (hq : q<48) (hr : r<48) (hu : u<48) :
    T4U s (pk p q) (pk r u) = W4 1 (phU s p) (phU s q) (phU s r) (phU s u) := by
  have L := Lb_trial; have P := phU_trial s
  --> L : ∀ (a : ℕ), Trial (Lb a);  P : ∀ (p : ℕ), Trial (phU s p)
  have C {f g h} (a : Trial f) (b : Trial g) (c : Trial h) (p) : W4 1 f g h (phU s p) = _ := W4_c a b c fun _ => L _
  --> C : ∀ {f g h : Space → ℝ}, Trial f → Trial g → Trial h → ∀ (p : ℕ), W4 1 f g h (phU s p) = ∑ i ∈ range (olU p), ovU s p i * W4 1 f g h (Lb (162 + oiU p i))
  have I {p t} (hp : p<48) (ht : t ∈ range (olU p)) := (H.1 p hp).2 t (mem_range.1 ht)
  --> I : ∀ {p t : ℕ}, p < 48 → t ∈ range (olU p) → oiU p t < 162 ∧ ppar (162 + oiU p t) = oparU p
  have e0 (k l) (h : k≤l) : EGU k l = erU k l := by
    unfold EGU ETU; /-> ⊢ (if k < 2476 ∨ 4949 < l then if k < l + 1 then erU k (l + 1 - 1) else erU (4949 - k) (4949 - (l + 1)) else if 4949 - k < 4949 - l then erU (4949 - k) (4949 - l - 1) else erU (4949 - (4949 - k)) (4949 - (4949 - l))) = erU k l -/ split_ifs <;> first | omega | (congr 1 <;> omega)
  have e1 (k l) : EGU (min k l) (max k l) = erU k l := by
    rw [e0 _ _ min_le_max]; rcases le_total k l with h|h <;> simp only [h, min_eq_left, min_eq_right, max_eq_left, max_eq_right]
    --> h : l ≤ k  ⊢ erU l k = erU k l
    simp only [erU, eriz_eq]; /-> ⊢ W4 1 (Lb (162 + pa l)) (Lb (162 + pb l)) (Lb (162 + pa k)) (Lb (162 + pb k)) = W4 1 (Lb (162 + pa k)) (Lb (162 + pb k)) (Lb (162 + pa l)) (Lb (162 + pb l)) -/ exact W4_s (L _) (L _) (L _) (L _)
  have t1 (k c p) (hc : c<162) (hp : p<48) : (if oparU p = cls (162+pa k) (162+pb k) (162+c) then T1U s k c (olocU p) else 0)
      = W4 1 (Lb (162+pa k)) (Lb (162+pb k)) (Lb (162+c)) (phU s p) := by
    rw [C (L _) (L _) (L _)]; split_ifs with h
    --> h : oparU p = cls (162 + pa k) (162 + pb k) (162 + c)
    --> ⊢ T1U s k c (olocU p) = ∑ i ∈ range (olU p), ovU s p i * W4 1 (Lb (162 + pa k)) (Lb (162 + pb k)) (Lb (162 + c)) (Lb (162 + oiU p i))
    · simp only [T1U, EHU, ← h, (H.1 p hp).1, hp, if_true, e1, erU, eriz_eq]
      --> ⊢ ∑ x ∈ range (olU p), ovU s p x * W4 1 (Lb (162 + pa k)) (Lb (162 + pb k)) (Lb (162 + pa (pk c (oiU p x)))) (Lb (162 + pb (pk c (oiU p x)))) = …
      refine sum_congr rfl fun t ht => congrArg _ ?_
      --> t : ℕ;  ht : t ∈ range (olU p)
      --> ⊢ W4 1 (Lb (162 + pa k)) (Lb (162 + pb k)) (Lb (162 + pa (pk c (oiU p t)))) (Lb (162 + pb (pk c (oiU p t)))) = W4 1 (Lb (162 + pa k)) (Lb (162 + pb k)) (Lb (162 + c)) (Lb (162 + oiU p t))
      exact pk_sym G (fun a b => W4 1 _ _ (Lb (162+a)) (Lb (162+b))) (fun _ _ => W4_r) hc (I hp ht).1
    --> h : ¬oparU p = cls (162 + pa k) (162 + pb k) (162 + c)
    --> ⊢ 0 = ∑ i ∈ range (olU p), ovU s p i * W4 1 (Lb (162 + pa k)) (Lb (162 + pb k)) (Lb (162 + c)) (Lb (162 + oiU p i))
    · refine (sum_eq_zero fun t ht => ?_).symm
      --> t : ℕ;  ht : t ∈ range (olU p)
      --> ⊢ ovU s p t * W4 1 (Lb (162 + pa k)) (Lb (162 + pb k)) (Lb (162 + c)) (Lb (162 + oiU p t)) = 0
      rw [← eriz_eq, eriz, (I hp ht).2, if_neg h, mul_zero]
  have lt {p q} (hp : p<48) (hq : q<48) : pa (pk p q)<48 ∧ pb (pk p q)<48 := by
    have := G.1 p (by omega) q (by omega); omega
  have t2 (k) : T2U s k (pk p q) = W4 1 (phU s p) (phU s q) (Lb (162+pa k)) (Lb (162+pb k)) := by
    rw [W4_s (P _) (P _) (L _) (L _)]
    --> ⊢ T2U s k (pk p q) = W4 1 (Lb (162 + pa k)) (Lb (162 + pb k)) (phU s p) (phU s q)
    refine Eq.trans ?_ (pk_sym G (fun a b => W4 1 _ _ (phU s a) (phU s b)) (fun _ _ => W4_r) (by omega) (by omega))
    --> ⊢ T2U s k (pk p q) = W4 1 (Lb (162 + pa k)) (Lb (162 + pb k)) (phU s (pa (pk p q))) (phU s (pb (pk p q)))
    have sz (c : Prop) [Decidable c] (n) (f : ℕ → ℝ) : (if c then ∑ t ∈ range n, f t else 0) = ∑ t ∈ range n, if c then f t else 0 := by simp
    rw [C (L _) (L _) (P _), T2U, sz]
    --> ⊢ (∑ t ∈ range (olU (pb (pk p q))), if oparU (pa (pk p q)) = clU (162 + pa k) (162 + pb k) (oparU (pb (pk p q))) then ovU s (pb (pk p q)) t * T1U s k (oiU (pb (pk p q)) t) (olocU (pa (pk p q))) else 0) = ∑ i ∈ range (olU (pb (pk p q))), ovU s (pb (pk p q)) i * W4 1 (Lb (162 + pa k)) (Lb (162 + pb k)) (phU s (pa (pk p q))) (Lb (162 + oiU (pb (pk p q)) i))
    refine sum_congr rfl fun t ht => ?_
    --> t : ℕ;  ht : t ∈ range (olU (pb (pk p q)))
    --> ⊢ (if … then … else 0) = ovU s (pb (pk p q)) t * W4 1 (Lb (162 + pa k)) (Lb (162 + pb k)) (phU s (pa (pk p q))) (Lb (162 + oiU (pb (pk p q)) t))
    rw [W4_r, ← t1 _ _ _ (I (lt hp hq).2 ht).1 (lt hp hq).1, mul_ite, mul_zero, ← (I (lt hp hq).2 ht).2, clU_eq]
  have t3 (a r) (ha : a<162) (hr : r<48) : T3U s (pk p q) a r = W4 1 (phU s p) (phU s q) (Lb (162+a)) (phU s r) := by
    rw [C (P _) (P _) (L _)]
    --> ⊢ T3U s (pk p q) a r = ∑ i ∈ range (olU r), ovU s r i * W4 1 (phU s p) (phU s q) (Lb (162 + a)) (Lb (162 + oiU r i))
    refine sum_congr rfl fun t ht => congrArg _ ?_
    --> t : ℕ;  ht : t ∈ range (olU r)
    --> ⊢ T2U s (pk a (oiU r t)) (pk p q) = W4 1 (phU s p) (phU s q) (Lb (162 + a)) (Lb (162 + oiU r t))
    rw [t2]
    --> ⊢ W4 1 (phU s p) (phU s q) (Lb (162 + pa (pk a (oiU r t)))) (Lb (162 + pb (pk a (oiU r t)))) = …
    exact pk_sym G (fun a b => W4 1 _ _ (Lb (162+a)) (Lb (162+b))) (fun _ _ => W4_r) ha (I hr ht).1
  refine Eq.trans ?_ (pk_sym G (fun a b => W4 1 _ _ (phU s a) (phU s b)) (fun _ _ => W4_r) (by omega) (by omega))
  --> ⊢ T4U s (pk p q) (pk r u) = W4 1 (phU s p) (phU s q) (phU s (pa (pk r u))) (phU s (pb (pk r u)))
  rw [C (P _) (P _) (P _)]
  --> ⊢ T4U s (pk p q) (pk r u) = ∑ i ∈ range (olU (pb (pk r u))), ovU s (pb (pk r u)) i * W4 1 (phU s p) (phU s q) (phU s (pa (pk r u))) (Lb (162 + oiU (pb (pk r u)) i))
  refine sum_congr rfl fun t ht => congrArg _ ?_
  --> t : ℕ;  ht : t ∈ range (olU (pb (pk r u)))
  --> ⊢ T3U s (pk p q) (oiU (pb (pk r u)) t) (pa (pk r u)) = W4 1 (phU s p) (phU s q) (phU s (pa (pk r u))) (Lb (162 + oiU (pb (pk r u)) t))
  rw [t3 _ _ (I (lt hr hu).2 ht).1 (lt hr hu).1, W4_r]
end X
end
end

-- Module GM
section
noncomputable section
namespace X
open QM Finset
def Lh (k : Fin 6) : Fin 12 := Fin.castAdd 6 k
def Rh (k : Fin 6) : Fin 12 := Fin.natAdd 6 k
def pr (i : Fin 12) : Fin 6 := ⟨i%6, by omega⟩
@[simp] lemma prL : ∀ k, pr (Lh k)=k := by decide
@[simp] lemma prR : ∀ k, pr (Rh k)=k := by decide
@[simp] lemma vL (k) : (Lh k).val=k := rfl
@[simp] lemma vR (k) : (Rh k).val=6+k := rfl
lemma p12 (f : Fin 12 → ℝ) : ∏ i, f i = ∏ k, f (Lh k)*f (Rh k) := by rw [prod_mul_distrib]; /-> ⊢ ∏ i, f i = (∏ x, f (Lh x)) * ∏ x, f (Rh x) -/ exact Fin.prod_univ_add (a:=6) (b:=6) f
def Phi (g : Fin 6 → Space → Space → ℝ) (x : Config 12) := ∑ σ : Equiv.Perm (Fin 12),
  Slater.sgn σ*Slater.keeps 6 σ/√(Slater.count 12 6)*∏ k, g k (x (σ.symm (Lh k))) (x (σ.symm (Rh k)))
lemma Phi_eq {T} [Fintype T] (c : Fin 6 → T → ℝ) (u : Fin 12 → T → Space → ℝ) (x) :
    Phi (fun k y z => ∑ t, c k t*(u (Lh k) t y*u (Rh k) t z)) x = ∑ t : Fin 6 → T, (∏ k, c k (t k))*slater 6 (fun i => u i (t (pr i))) x := by
  simp only [Phi, Slater.expand, Fintype.prod_sum, mul_sum]; rw [sum_comm]
  --> ⊢ ∑ y, ∑ x_1, Slater.sgn x_1 * Slater.keeps 6 x_1 / √(Slater.count 12 6) * ∏ i, c i (y i) * (u (Lh i) (y i) (x ((Equiv.symm x_1) (Lh i))) * u (Rh i) (y i) (x ((Equiv.symm x_1) (Rh i)))) = ∑ x_1, ∑ i, (∏ k, c k (x_1 k)) * (Slater.sgn i * Slater.keeps 6 i / √(Slater.count 12 6) * ∏ i_1, u (i i_1) (x_1 (pr (i i_1))) (x i_1))
  refine sum_congr rfl fun t _ => sum_congr rfl fun σ _ => ?_
  --> t : Fin 6 → T;  x✝¹ : t ∈ univ;  σ : Equiv.Perm (Fin 12);  x✝ : σ ∈ univ
  --> ⊢ Slater.sgn σ * Slater.keeps 6 σ / √(Slater.count 12 6) * ∏ i, c i (t i) * (u (Lh i) (t i) (x ((Equiv.symm σ) (Lh i))) * u (Rh i) (t i) (x ((Equiv.symm σ) (Rh i)))) = (∏ k, c k (t k)) * (Slater.sgn σ * Slater.keeps 6 σ / √(Slater.count 12 6) * ∏ i, u (σ i) (t (pr (σ i))) (x i))
  rw [← Equiv.prod_comp σ.symm, p12, prod_mul_distrib]; simp only [Equiv.apply_symm_apply, prL, prR]; /-> ⊢ … * ((∏ x, c x (t x)) * ∏ x_1, u (Lh x_1) (t x_1) (x ((Equiv.symm σ) (Lh x_1))) * u (Rh x_1) (t x_1) (x ((Equiv.symm σ) (Rh x_1)))) = (∏ x, c x (t x)) * (… * ∏ x_1, u (Lh x_1) (t x_1) (x ((Equiv.symm σ) (Lh x_1))) * u (Rh x_1) (t x_1) (x ((Equiv.symm σ) (Rh x_1)))) -/ ring
lemma sylv {n} (A B : Matrix (Fin n) (Fin n) ℝ) (j) : A.det*B.det = ∑ i, (A.updateRow i (B j)).det*(B.updateRow j (A i)).det := by
  have h : ∑ i, A.transpose.cramer (B j) i • A i = A.det • B j := by
    rw [← A.det_transpose, ← Matrix.mulVec_cramer]; ext k; /-> k : Fin n  ⊢ (∑ i, A.transpose.cramer (B j) i • A i) k = A.transpose.mulVec (A.transpose.cramer (B j)) k -/ simp [Matrix.mulVec, dotProduct, mul_comm]
  have := (congrFun (congrArg B.transpose.cramer h) j).symm
  --> this : B.transpose.cramer (A.det • B j) j = B.transpose.cramer (∑ i, A.transpose.cramer (B j) i • A i) j
  simp only [map_sum, map_smul] at this
  --> this : (A.det • B.transpose.cramer (B j)) j = (∑ x, A.transpose.cramer (B j) x • B.transpose.cramer (A x)) j
  simpa [Matrix.cramer_transpose_apply] using this
lemma closed (u : Fin 6 → Space → ℝ) : PureSpin 6 (slater 6 fun i => u (pr i)) := by
  have e (x : Config 12) : slater 6 (fun i => u (pr i)) x = (Matrix.of fun i k => u k (x (Lh i))).det*(Matrix.of fun i k => u k (x (Rh i))).det/√(Slater.count 12 6) := by
    rw [slater, ← Matrix.det_fromBlocks_zero₂₁ _ 0, ← Matrix.det_submatrix_equiv_self (finSumFinEquiv (m:=6) (n:=6))]; congr 2
    --> ⊢ (Matrix.of fun i k => sameSpin 6 i k * u (pr k) (x i)).submatrix ⇑finSumFinEquiv ⇑finSumFinEquiv = Matrix.fromBlocks … 0 0 …
    ext i j; /-> i j : Fin 6 ⊕ Fin 6  ⊢ … (⇑finSumFinEquiv) (⇑finSumFinEquiv) i j = Matrix.fromBlocks … 0 0 … i j -/ rcases i with i|i <;> rcases j with j|j <;> simp only [Matrix.submatrix_apply, finSumFinEquiv_apply_left, finSumFinEquiv_apply_right, ← Lh.eq_1, ← Rh.eq_1] <;> simp [sameSpin]
  intro j hj x
  --> j : Fin 12;  hj : 6 ≤ ↑j;  x : Fin 12 → Space
  --> ⊢ slater 6 (fun i => u (pr i)) x = ∑ i with ↑i < 6, slater 6 (fun i => u (pr i)) (x ∘ ⇑(Equiv.swap i j))
  obtain ⟨j,rfl⟩ : ∃ k, j=Rh k := ⟨⟨j-6, by omega⟩, by ext; simp; /-> ⊢ ↑j = 6 + (↑j - 6) -/ omega⟩
  --> ⊢ slater 6 (fun i => u (pr i)) x = ∑ i with ↑i < 6, slater 6 (fun i => u (pr i)) (x ∘ ⇑(Equiv.swap i (Rh j)))
  rw [show univ.filter (fun i : Fin 12 => i.val<6) = univ.image Lh by decide, sum_image (g:=Lh) (fun a _ b _ h => Fin.castAdd_injective _ _ h)]
  --> ⊢ slater 6 (fun i => u (pr i)) x = ∑ x_1, slater 6 (fun i => u (pr i)) (x ∘ ⇑(Equiv.swap (Lh x_1) (Rh j)))
  simp only [e, ← sum_div]; rw [sylv _ _ j]
  --> ⊢ (∑ i, ((Matrix.of fun i k => u k (x (Lh i))).updateRow i (Matrix.of (fun i k => u k (x (Rh i))) j)).det * ((Matrix.of fun i k => u k (x (Rh i))).updateRow j (Matrix.of (fun i k => u k (x (Lh i))) i)).det) / √(Slater.count 12 6) = (∑ i, (Matrix.of fun i_1 k => u k ((x ∘ ⇑(Equiv.swap (Lh i) (Rh j))) (Lh i_1))).det * (Matrix.of fun i_1 k => u k ((x ∘ ⇑(Equiv.swap (Lh i) (Rh j))) (Rh i_1))).det) / √(Slater.count 12 6)
  have a : ∀ i j k, Equiv.swap (Lh i) (Rh j) (Lh k) = if k=i then Rh j else Lh k := by decide
  have b : ∀ i j k, Equiv.swap (Lh i) (Rh j) (Rh k) = if k=j then Lh i else Rh k := by decide
  congr 1; refine sum_congr rfl fun i _ => ?_
  --> i : Fin 6;  x✝ : i ∈ univ
  --> ⊢ ((Matrix.of fun i k => u k (x (Lh i))).updateRow i (Matrix.of (fun i k => u k (x (Rh i))) j)).det * ((Matrix.of fun i k => u k (x (Rh i))).updateRow j (Matrix.of (fun i k => u k (x (Lh i))) i)).det = (Matrix.of fun i_1 k => u k ((x ∘ ⇑(Equiv.swap (Lh i) (Rh j))) (Lh i_1))).det * (Matrix.of fun i_1 k => u k ((x ∘ ⇑(Equiv.swap (Lh i) (Rh j))) (Rh i_1))).det
  congr 2 <;> ext p q <;> simp only [Matrix.updateRow_apply, Matrix.of_apply, Function.comp, a, b] <;> split_ifs <;> rfl
lemma Phi_spin {T} [Fintype T] (c : Fin 6 → T → ℝ) (a b : Fin 6 → T → Space → ℝ)
    (h : ∀ k y z, ∑ t, c k t*(a k t y*b k t z) = ∑ t, c k t*(a k t z*b k t y)) : PureSpin 6 (Phi fun k y z => ∑ t, c k t*(a k t y*b k t z)) := by
  let s : T × Bool → ℝ := fun t => if t.2 then 1 else -1
  let u := fun k (t : T × Bool) y => a k t.1 y+s t*b k t.1 y
  have : (fun k y z => ∑ t, c k t*(a k t y*b k t z)) = fun k y z => ∑ t, (s t*c k t.1/4)*(u (pr (Lh k)) t y*u (pr (Rh k)) t z) := by
    ext k y z
    --> k : Fin 6;  y z : Space
    --> ⊢ ∑ t, c k t * (a k t y * b k t z) = ∑ t, s t * c k t.1 / 4 * (u (pr (Lh k)) t y * u (pr (Rh k)) t z)
    trans (∑ t, c k t*(a k t y*b k t z)+∑ t, c k t*(a k t z*b k t y))/2
    --> ⊢ ∑ t, c k t * (a k t y * b k t z) = (∑ t, c k t * (a k t y * b k t z) + ∑ t, c k t * (a k t z * b k t y)) / 2
    · linarith [h k y z]
    --> ⊢ (∑ t, c k t * (a k t y * b k t z) + ∑ t, c k t * (a k t z * b k t y)) / 2 = …
    rw [← sum_add_distrib, sum_div, Fintype.sum_prod_type]; refine sum_congr rfl fun t _ => ?_
    --> t : T;  x✝ : t ∈ univ
    --> ⊢ (c k t * (a k t y * b k t z) + c k t * (a k t z * b k t y)) / 2 = ∑ y_1, s (t, y_1) * c k (t, y_1).1 / 4 * (u (pr (Lh k)) (t, y_1) y * u (pr (Rh k)) (t, y_1) z)
    simp [u, s]; /-> ⊢ … = c k t / 4 * ((a k t y + b k t y) * (a k t z + b k t z)) + -c k t / 4 * ((a k t y + -b k t y) * (a k t z + -b k t z)) -/ ring
  rw [this]; intro j hj x
  --> j : Fin 12;  hj : 6 ≤ ↑j;  x : Fin 12 → Space
  --> ⊢ Phi (fun k y z => ∑ t, s t * c k t.1 / 4 * (u (pr (Lh k)) t y * u (pr (Rh k)) t z)) x = ∑ i with ↑i < 6, Phi (fun k y z => ∑ t, s t * c k t.1 / 4 * (u (pr (Lh k)) t y * u (pr (Rh k)) t z)) (x ∘ ⇑(Equiv.swap i j))
  simp only [Phi_eq (fun k t => s t*c k t.1/4) fun i => u (pr i)]
  --> ⊢ ∑ t, (∏ k, s (t k) * c k (t k).1 / 4) * slater 6 (fun i => u (pr i) (t (pr i))) x = ∑ x_1 with ↑x_1 < 6, ∑ t, (∏ k, s (t k) * c k (t k).1 / 4) * slater 6 (fun i => u (pr i) (t (pr i))) (x ∘ ⇑(Equiv.swap x_1 j))
  rw [sum_comm]; refine sum_congr rfl fun t _ => ?_
  --> t : Fin 6 → T × Bool;  x✝ : t ∈ univ  ⊢ … = ∑ x_1 with ↑x_1 < 6, …
  rw [← mul_sum, ← closed (fun k => u k (t k)) j hj x]
lemma lowd {N up} {B : (Config N → ℝ) → (Config N → ℝ) → ℝ} {c h g} (e : Elements B c h g) {φ χ : Fin N → Orbital} (hφ : ∀ i, Trial (φ i)) (hχ : ∀ i, Trial (χ i))
    (d : Fin N → ℝ) (hs : ∀ i k, Matrix.diagonal d i k = sameSpin up i k*∫ y, φ i y*χ k y) :
    B (slater up φ) (slater up χ) = c*∏ m, d m+∑ i, h (φ i) (χ i)*(∏ m, if m=i then 1 else d m)
      +(∑ i, ∑ j, (g (φ i*χ i) (φ j*χ j)-sameSpin up i j*g (φ i*χ j) (φ j*χ i))*∏ m, if m=i ∨ m=j then 1 else d m)/2 := by
  have a (i k) : cofactor (Matrix.diagonal d) i k = (∏ m, if m=i then 1 else d m)*cofactor 1 i k := by
    unfold cofactor; rw [← Matrix.det_mul_column]; congr 1; ext p q
    --> p q : Fin N
    --> ⊢ (Matrix.diagonal d).updateRow i (Pi.single k 1) p q = Matrix.of (fun i_1 j => (if i_1 = i then 1 else d i_1) * Matrix.updateRow 1 i (Pi.single k 1) i_1 j) p q
    by_cases h : p=i <;> simp [Matrix.updateRow_apply, h, Matrix.diagonal_apply, Matrix.one_apply]
  have b (i k j l) : cofactor₂ (Matrix.diagonal d) i k j l = (∏ m, if m=i ∨ m=j then 1 else d m)*cofactor₂ 1 i k j l := by
    unfold cofactor₂ cofactor; split_ifs; /-> h✝ : j = i  ⊢ 0 = (∏ m, if m = i ∨ m = j then 1 else d m) * 0 -/ simp
    --> h✝ : ¬j = i
    --> ⊢ (((Matrix.diagonal d).updateRow i (Pi.single k 1)).updateRow j (Pi.single l 1)).det = … * ((Matrix.updateRow 1 i (Pi.single k 1)).updateRow j (Pi.single l 1)).det
    rw [← Matrix.det_mul_column]; congr 1; ext p q
    --> p q : Fin N
    --> ⊢ … j (Pi.single l 1) p q = Matrix.of (fun i_1 j_1 => (if i_1 = i ∨ i_1 = j then 1 else d i_1) * … j (Pi.single l 1) i_1 j_1) p q
    simp only [Matrix.updateRow_apply, Matrix.diagonal_apply, Matrix.one_apply, Matrix.of_apply]; /-> ⊢ (if p = j then Pi.single l 1 q else if p = i then Pi.single k 1 q else if p = q then d p else 0) = (if p = i ∨ p = j then 1 else d p) * if p = j then Pi.single l 1 q else if p = i then Pi.single k 1 q else if p = q then 1 else 0 -/ grind
  rw [e.lowdin hφ hχ hs, Matrix.det_diagonal]
  --> ⊢ c * ∏ i, d i + ∑ i, ∑ k, sameSpin up i k * h (φ i) (χ k) * cofactor (Matrix.diagonal d) i k + (∑ i, ∑ k, ∑ j, ∑ l, sameSpin up i k * sameSpin up j l * g (φ i * χ k) (φ j * χ l) * cofactor₂ (Matrix.diagonal d) i k j l) / 2 = …
  simp only [a, b, Slater.cofactor_of_inverse (mul_one 1), Slater.cofactor₂_of_inverse (mul_one 1), Matrix.det_one, one_mul, Matrix.one_apply]
  have s1 (i : Fin N) : sameSpin up i i=1 := by simp [sameSpin]
  congr 2
  --> ⊢ ∑ x, ∑ x_1, sameSpin up x x_1 * h (φ x) (χ x_1) * ((∏ m, if m = x then 1 else d m) * if x_1 = x then 1 else 0) = …
  · simp [s1]
  --> ⊢ ∑ x, ∑ x_1, ∑ x_2, ∑ x_3, sameSpin up x x_1 * sameSpin up x_2 x_3 * g (φ x * χ x_1) (φ x_2 * χ x_3) * ((∏ m, if m = x ∨ m = x_2 then 1 else d m) * (((if x_1 = x then 1 else 0) * if x_3 = x_2 then 1 else 0) - (if x_1 = x_2 then 1 else 0) * if x_3 = x then 1 else 0)) = ∑ i, …
  · refine sum_congr rfl fun i _ => ?_
    --> i : Fin N;  x✝ : i ∈ univ
    --> ⊢ ∑ x, ∑ x_1, ∑ x_2, sameSpin up i x * sameSpin up x_1 x_2 * g (φ i * χ x) (φ x_1 * χ x_2) * ((∏ m, if m = i ∨ m = x_1 then 1 else d m) * (((if x = i then 1 else 0) * if x_2 = x_1 then 1 else 0) - (if x = x_1 then 1 else 0) * if x_2 = i then 1 else 0)) = …
    rw [sum_comm]; refine sum_congr rfl fun j _ => ?_
    --> j : Fin N;  x✝ : j ∈ univ
    --> ⊢ ∑ x, ∑ x_1, sameSpin up i x * sameSpin up j x_1 * g (φ i * χ x) (φ j * χ x_1) * ((∏ m, if m = i ∨ m = j then 1 else d m) * (((if x = i then 1 else 0) * if x_1 = j then 1 else 0) - (if x = j then 1 else 0) * if x_1 = i then 1 else 0)) = …
    generalize (∏ m, if m=i ∨ m=j then 1 else d m) = P
    --> P : ℝ  ⊢ ∑ x, ∑ x_1, … * (P * …) = … * P
    have : sameSpin up i j*sameSpin up j i = sameSpin up i j := by unfold sameSpin; grind
    simp [mul_sub, s1, this]; /-> ⊢ g (φ i * χ i) (φ j * χ j) * P - … * P = (g (φ i * χ i) (φ j * χ j) - sameSpin up i j * g (φ i * χ j) (φ j * χ i)) * P -/ ring
lemma marg {K T} [Fintype K] [Fintype T] [DecidableEq K] [DecidableEq T] (f : K → T → T → ℝ) (I J : K) (F : T → T → T → T → ℝ) :
    ∑ t : K → T, ∑ u : K → T, F (t I) (u I) (t J) (u J)*∏ k, f k (t k) (u k) =
    ∑ a, ∑ b, ∑ c, ∑ d, F a b c d*∏ k, ∑ p, ∑ q, if (k≠I ∨ p=a ∧ q=b) ∧ (k≠J ∨ p=c ∧ q=d) then f k p q else 0 := by
  simp only [Fintype.prod_sum, mul_sum]
  --> ⊢ … = ∑ x, ∑ x_1, ∑ x_2, ∑ x_3, ∑ x_4, ∑ i, F x x_1 x_2 x_3 * ∏ i_1, if (i_1 ≠ I ∨ x_4 i_1 = x ∧ i i_1 = x_1) ∧ (i_1 ≠ J ∨ x_4 i_1 = x_2 ∧ i i_1 = x_3) then f i_1 (x_4 i_1) (i i_1) else 0
  simp only [sum_comm (s:=(univ : Finset T)) (t:=(univ : Finset (K → T)))]
  --> ⊢ … = ∑ x, ∑ y, ∑ x_1, ∑ x_2, ∑ x_3, ∑ x_4, F x_1 x_2 x_3 x_4 * ∏ i, if (i ≠ I ∨ x i = x_1 ∧ y i = x_2) ∧ (i ≠ J ∨ x i = x_3 ∧ y i = x_4) then f i (x i) (y i) else 0
  refine sum_congr rfl fun t _ => sum_congr rfl fun u _ => ?_
  --> t : K → T;  x✝¹ : t ∈ univ;  u : K → T;  x✝ : u ∈ univ
  --> ⊢ … = ∑ x, ∑ x_1, ∑ x_2, ∑ x_3, F x x_1 x_2 x_3 * ∏ i, if (i ≠ I ∨ t i = x ∧ u i = x_1) ∧ (i ≠ J ∨ t i = x_2 ∧ u i = x_3) then f i (t i) (u i) else 0
  simp only [Fintype.prod_ite_zero, ne_eq, ← imp_iff_not_or, forall_and, forall_eq]
  --> ⊢ … = ∑ x, ∑ x_1, ∑ x_2, ∑ x_3, F x x_1 x_2 x_3 * if (t I = x ∧ u I = x_1) ∧ t J = x_2 ∧ u J = x_3 then ∏ k, f k (t k) (u k) else 0
  simp [ite_and]
end X
end
end

-- Module UB
def UB.Facts : Prop :=
  (∀ «s» : ℕ, «s» < (2 : ℕ) → ((0 : ℝ) < (Numerics.«gT» «s» (12 : ℕ) (12 : ℕ)))) ∧
  True
section
noncomputable section
namespace X
open QM Finset Numerics
lemma orthU (H : UO.Facts) {s p q} (hs : s<2) (hp : p<48) (hq : q<48) : ip (phU s p) (phU s q) = if p=q then 1 else 0 := by
  rw [phU, phU, ip_cc (fun _ => Lb_trial _) fun _ => Lb_trial _]
  --> ⊢ ∑ i ∈ range (olU p), ∑ j ∈ range (olU q), ovU s p i * ip (Lb (162 + oiU p i)) (Lb (162 + oiU q j)) * ovU s q j = if p = q then 1 else 0
  have A (t) (h : t ∈ range 57) := H.2.1 t (mem_range.1 h)
  --> A : ∀ t ∈ range 57, pI (162 + t) = 0 ∧ pJ (162 + t) = 0
  have B (t) (h : t ∈ range 21) := H.2.2.1 t (mem_range.1 h)
  --> B : ∀ t ∈ range 21, pI (162 + (57 + t)) = 1 ∧ pJ (162 + (57 + t)) = 0 ∧ pI (162 + (78 + t)) = 0 ∧ pJ (162 + (78 + t)) = 1 ∧ sh (162 + (78 + t)) = sh (162 + (57 + t))
  have z1 (a b) : qm_overlap a 0 1 b 0 0 = 0 := by simp [qm_overlap, qm_product, ex_odd]
  have z2 (a b) : qm_overlap a 0 0 b 0 1 = 0 := by
    simp only [qm_overlap, qm_product]; rw [qm_expansion]; simp [ex_z]
  have X := gs_orth H (z:=2*s+1) (i:=p%12) (j:=q%12) (by omega) (by simp [gn]; omega) (by simp [gn]; /-> ⊢ q % 12 < 12 -/ omega)
  --> X : ∑ p_1 ∈ range (gM (2 * s + 1)), ∑ q_1 ∈ range (gM (2 * s + 1)), GU (2 * s + 1) (p % 12) p_1 * GS (2 * s + 1) p_1 q_1 * GU (2 * s + 1) (q % 12) q_1 = if p % 12 = q % 12 then 1 else 0
  simp only [gM, GS, show (2*s+1)%2=1 by omega, one_ne_zero, if_false, mul_one] at X
  --> X : ∑ x ∈ range 21, ∑ x_1 ∈ range 21, GU (2 * s + 1) (p % 12) x * us (162 + (57 + x)) (162 + (57 + x_1)) * GU (2 * s + 1) (q % 12) x_1 = if p % 12 = q % 12 then 1 else 0
  have C (p) : p<24 ∨ (¬p<24 ∧ p<36) ∨ (¬p<24 ∧ ¬p<36) := by omega
  rcases C p with a|a|a <;> rcases C q with b|b|b <;> simp only [olU, oiU, ovU, a, b, if_true, if_false, us_eq]
  --> a : p < 24;  b : q < 24
  --> ⊢ ∑ x ∈ range 57, ∑ x_1 ∈ range 57, GU (2 * s) p x * us (162 + x) (162 + x_1) * GU (2 * s) q x_1 = if p = q then 1 else 0
  · simpa [gM, GS] using gs_orth H (z:=2*s) (i:=p) (j:=q) (by omega) (by simpa [gn]) (by simpa [gn])
  --> a : p < 24;  b : ¬q < 24 ∧ q < 36
  --> ⊢ ∑ x ∈ range 57, ∑ x_1 ∈ range 21, GU (2 * s) p x * us (162 + x) (162 + (57 + x_1)) * GU (2 * s + 1) (q % 12) x_1 = if p = q then 1 else 0
  all_goals first
    | (rw [if_neg (by omega)]; refine sum_eq_zero fun t ht => sum_eq_zero fun u hu => ?_
       simp only [us, A t, A u, B t, B u, ht, hu, z1, z2, mul_zero, zero_mul])
    | (simp only [show p%12=q%12 ↔ p=q by omega] at X; rw [← X] <;> (refine sum_congr rfl fun t ht => sum_congr rfl fun u hu => ?_; simp only [us, B t ht, B u hu]; ring))
def gem (s : ℕ) (k : Fin 6) (y z : Space) := ∑ t : Fin 8, gcf s k t*(phU s (oo s (Lh k) t) y*phU s (oo s (Rh k) t) z)
def Det (s : ℕ) (t : Fin 6 → Fin 8) := slater 6 fun i : Fin 12 => phU s (oo s i (t (pr i)))
def Wv (s : ℕ) := Phi (gem s)
lemma Wv_eq (s) : Wv s = fun x => ∑ t : Fin 6 → Fin 8, (∏ k : Fin 6, gcf s k (t k))*Det s t x :=
  funext (Phi_eq (T:=Fin 8) (fun k t => gcf s k t) fun i t => phU s (oo s i t))
lemma Det_t (s t) : Trial (Det s t) := trial_slater fun _ => phU_trial ..
lemma Wv_t (s) : Trial (Wv s) := by rw [Wv_eq]; /-> ⊢ Trial fun x => ∑ t, (∏ k, gcf s ↑k ↑(t k)) * Det s t x -/ exact Trial.sum _ fun t _ => (Det_t s t).const_mul _
lemma oo_lt (s i t) : oo s i t<48 := by unfold oo; /-> ⊢ (if s = 1 ∧ i % 6 = 0 then if t / 4 = i / 6 then t % 4 / 2 else 24 + t % 2 else if t < 4 then 4 * (i % 6) + t else if t < 6 then 24 + 2 * (i % 6) + t % 2 else 36 + 2 * (i % 6) + t % 2) < 48 -/ split_ifs <;> omega
lemma oo_g (s i t) : (if oo s i t<24 then oo s i t/4 else oo s i t%12/2) = i%6 := by unfold oo; split_ifs <;> omega
def gS (s i j : ℕ) (F : ℕ → ℕ → ℕ → ℕ → ℝ) := ∑ a ∈ range 8, ∑ b ∈ range 8, ∑ c ∈ range 8, ∑ d ∈ range 8, F a b c d*gW s i j a b c d
lemma gS_eq (s i j : ℕ) (I J : Fin 6) (hI : i%6=I) (hJ : j%6=J) (F) : gS s i j F = ∑ t : Fin 6 → Fin 8, ∑ u : Fin 6 → Fin 8,
    (∏ k : Fin 6, gcf s k (t k))*(∏ k : Fin 6, gcf s k (u k))*(F (t I) (u I) (t J) (u J)*∏ m : Fin 12, gE s i j m (t (pr m)) (u (pr m))) := by
  simp only [gS, gW, sum_range, prod_range, hI, hJ, ne_eq, Fin.val_inj]
  --> ⊢ (∑ x, ∑ x_1, ∑ x_2, ∑ x_3, F ↑x ↑x_1 ↑x_2 ↑x_3 * ∏ x_4, ∑ x_5, ∑ x_6, if (¬x_4 = I ∨ x_5 = x ∧ x_6 = x_1) ∧ (¬x_4 = J ∨ x_5 = x_2 ∧ x_6 = x_3) then gF s i j ↑x_4 ↑x_5 ↑x_6 else 0) = …
  refine (marg (K:=Fin 6) (T:=Fin 8) (gF s i j · · ·) I J (F · · · ·)).symm.trans (sum_congr rfl fun t _ => sum_congr rfl fun u _ => ?_)
  --> t : Fin 6 → Fin 8;  x✝¹ : t ∈ univ;  u : Fin 6 → Fin 8;  x✝ : u ∈ univ
  --> ⊢ F ↑(t I) ↑(u I) ↑(t J) ↑(u J) * ∏ k, gF s i j ↑k ↑(t k) ↑(u k) = …
  simp only [p12, gF, prod_mul_distrib, prL, prR, vL, vR]; /-> ⊢ F ↑(t I) ↑(u I) ↑(t J) ↑(u J) * (((∏ x, gcf s ↑x ↑(t x)) * ∏ x, gcf s ↑x ↑(u x)) * ((∏ x, gE s i j ↑x ↑(t x) ↑(u x)) * ∏ x, gE s i j (6 + ↑x) ↑(t x) ↑(u x))) = ((∏ x, gcf s ↑x ↑(t x)) * ∏ x, gcf s ↑x ↑(u x)) * (F ↑(t I) ↑(u I) ↑(t J) ↑(u J) * ((∏ x, gE s i j ↑x ↑(t x) ↑(u x)) * ∏ x, gE s i j (6 + ↑x) ↑(t x) ↑(u x))) -/ ring
lemma Wv_el (H : UO.Facts) {s} (hs : s<2) {B : (Config 12 → ℝ) → (Config 12 → ℝ) → ℝ} {c h g} (e : Elements B c h g) :
    B (Wv s) (Wv s) = c*gT s 12 12+∑ i : Fin 12, gS s i 12 (fun a b _ _ => h (phU s (oo s i a)) (phU s (oo s i b)))
    +(∑ i : Fin 12, ∑ j : Fin 12, gS s i j fun a b c d => g (phU s (oo s i a)*phU s (oo s i b)) (phU s (oo s j c)*phU s (oo s j d))
      -sameSpin 6 i j*g (phU s (oo s i a)*phU s (oo s j d)) (phU s (oo s j c)*phU s (oo s i b)))/2 := by
  rw [Wv_eq, e.sums _ _ _ _ _ (fun t _ => Det_t s t) fun t _ => Det_t s t, show gT s 12 12 = gS s 12 12 (fun _ _ _ _ => 1) by simp [gT, gS, gV], gS_eq s 12 12 0 0 rfl rfl]
  --> ⊢ ∑ i, ∑ j, (∏ k, gcf s ↑k ↑(i k)) * B (Det s i) (Det s j) * ∏ k, gcf s ↑k ↑(j k) = (c * ∑ t, ∑ u, ((∏ k, gcf s ↑k ↑(t k)) * ∏ k, gcf s ↑k ↑(u k)) * (1 * ∏ m, gE s 12 12 ↑m ↑(t (pr m)) ↑(u (pr m))) + …) + …
  simp only [fun i : Fin 12 => gS_eq s i 12 (pr i) 0 rfl rfl, fun i j : Fin 12 => gS_eq s i j (pr i) (pr j) rfl rfl]
  simp only [sum_comm (s:=(univ : Finset (Fin 12))) (t:=(univ : Finset (Fin 6 → Fin 8)))]
  iterate 2 (rw [mul_sum, sum_div, ← sum_add_distrib, ← sum_add_distrib]; refine sum_congr rfl fun _ _ => ?_)
  --> x✝³ : Fin 6 → Fin 8;  x✝² : x✝³ ∈ univ;  x✝¹ : Fin 6 → Fin 8;  x✝ : x✝¹ ∈ univ  ⊢ (long)
  rename_i t _ u _
  --> t : Fin 6 → Fin 8;  x✝¹ : t ∈ univ;  u : Fin 6 → Fin 8;  x✝ : u ∈ univ  ⊢ (long)
  rw [Det, Det, lowd e (fun _ => phU_trial ..) (fun _ => phU_trial ..) fun m => if oo s m (t (pr m))=oo s m (u (pr m)) then 1 else 0]
  · simp only [← mul_sum, gE, Fin.val_inj, show ∀ m : Fin 12, (m:ℕ)≠12 by decide, or_false, if_false, Nat.cast_one, Nat.cast_zero]; ring
  --> ⊢ ∀ (i k : Fin 12), Matrix.diagonal (fun m => if oo s ↑m ↑(t (pr m)) = oo s ↑m ↑(u (pr m)) then 1 else 0) i k = sameSpin 6 i k * ∫ (y : Space), phU s (oo s ↑i ↑(t (pr i))) y * phU s (oo s ↑k ↑(u (pr k))) y
  · intro i k
    --> i k : Fin 12
    rw [← ip, orthU H hs (oo_lt ..) (oo_lt ..)]
    --> ⊢ … = sameSpin 6 i k * if oo s ↑i ↑(t (pr i)) = oo s ↑k ↑(u (pr k)) then 1 else 0
    by_cases h : i=k
    --> e : Elements B c h✝ g;  h : i = k
    · simp [h, sameSpin]
    --> e : Elements B c h✝ g;  h : ¬i = k
    rw [Matrix.diagonal_apply_ne _ h, sameSpin]; split_ifs with a b <;> simp
    --> a : ↑i < 6 ↔ ↑k < 6;  b : oo s ↑i ↑(t (pr i)) = oo s ↑k ↑(u (pr k))  ⊢ False
    have := oo_g s i (t (pr i)); rw [b, oo_g] at this; /-> this : ↑k % 6 = ↑i % 6 -/ omega
lemma Wv_n (H : UO.Facts) {s} (hs : s<2) : ∫ x, Wv s x^2 = gT s 12 12 := by
  simpa [gS, sq] using Wv_el H hs elements_overlap
lemma Wv_e (G : GA.Facts) (H : UO.Facts) (M : MOU.Facts) (U : UB.Facts) {s} (hs : s<2) {B c}
    (e : Elements B c (form₁ vn) fun ρ σ => ∫ y, ∫ z, ρ y*σ z/‖y-z‖) : B (Wv s) (Wv s) = (c+UE s)*gT s 12 12 := by
  rw [Wv_el H hs e, add_mul, UE, div_mul_cancel₀ _ (U.1 s hs).ne', add_assoc]
  have a (p q) : form₁ vn (phU s p) (phU s q) = uH s p q := by
    unfold phU cmb; rw [form₁_sum_sum vn_w _ _ _ _ (fun _ _ => Lb_trial _) fun _ _ => Lb_trial _]; /-> ⊢ ∑ i ∈ range (olU p), ∑ j ∈ range (olU q), ovU s p i * form₁ vn (Lb (162 + oiU p i)) (Lb (162 + oiU q j)) * ovU s q j = uH s p q -/ simp only [uh_eq, uH]
  have b (i j : Fin 12) : sameSpin 6 i j = if (i:ℕ)/6=j/6 then 1 else 0 := if_congr (by omega) rfl rfl
  simp only [sum_range (n:=12), gT, gS, gV, a, b, show ∀ m : Fin 12, (m:ℕ)≠12 by decide, if_true, if_false,
    moU G M s (oo_lt ..) (oo_lt ..) (oo_lt ..) (oo_lt ..), W4, Kern, one_ne_zero, mul_one_div, Pi.mul_apply, Nat.cast_one, Nat.cast_zero]
def rf (z n o p : ℕ) (x : Space) := ∑ t ∈ range n, GU z p t*gs (ea (sh (162+(o+t)))) (ez (sh (162+(o+t)))) x
lemma phU_eq (H : UO.Facts) (s p x) : phU s p x = if p<24 then rf (2*s) 57 0 p x else (if p<36 then x 0 else x 1)*rf (2*s+1) 21 57 (p%12) x := by
  simp only [phU, cmb, olU, oiU, ovU, rf, mul_sum]
  --> ⊢ ∑ i ∈ range (if p < 24 then 57 else 21), (if p < 24 then GU (2 * s) p i else GU (2 * s + 1) (p % 12) i) * Lb (162 + if p < 24 then i else if p < 36 then 57 + i else 78 + i) x = if p < 24 then ∑ t ∈ range 57, GU (2 * s) p t * gs (ea (sh (162 + (0 + t)))) (ez (sh (162 + (0 + t)))) x else ∑ i ∈ range 21, … * (GU (2 * s + 1) (p % 12) i * gs (ea (sh (162 + (57 + i)))) (ez (sh (162 + (57 + i)))) x)
  split_ifs <;> refine sum_congr rfl fun t ht => ?_ <;> rw [mem_range] at ht
  --> h✝ : p < 24;  t : ℕ;  ht : t < 57
  --> ⊢ GU (2 * s) p t * Lb (162 + t) x = GU (2 * s) p t * gs (ea (sh (162 + (0 + t)))) (ez (sh (162 + (0 + t)))) x
  · simp [Lb, Gt, gto_ax, H.2.1 t ht]
  --> h✝¹ : ¬p < 24;  h✝ : p < 36;  t : ℕ;  ht : t < 21
  --> ⊢ GU (2 * s + 1) (p % 12) t * Lb (162 + (57 + t)) x = x.ofLp 0 * (GU (2 * s + 1) (p % 12) t * gs (ea (sh (162 + (57 + t)))) (ez (sh (162 + (57 + t)))) x)
  all_goals simp [Lb, Gt, gto_ax, H.2.2.1 t ht]; ring
lemma rf_inv {R : Space → Space} (h : ∀ y z, R y 0*R z 0+R y 1*R z 1=y 0*z 0+y 1*z 1) (k : ∀ y, R y 2=y 2) (z n o p x) : rf z n o p (R x) = rf z n o p x := by
  simp only [rf, gs_eq, sq, h, k]
lemma gem_inv (H : UO.Facts) {R : Space → Space} (h : ∀ y z, R y 0*R z 0+R y 1*R z 1=y 0*z 0+y 1*z 1) (h' : ∀ y, R y 2=y 2) {s} {k : Fin 6} (hk : ¬(s=1 ∧ (k:ℕ)=0)) (y z) :
    gem s k (R y) (R z) = gem s k y z := by
  have k6 := k.2
  --> k6 : ↑k < 6
  have e (y z) : gem s k y z = _ := (sum_range fun t => gcf s k t*(phU s (oo s (Lh k) t) y*phU s (oo s (Rh k) t) z)).symm
  --> e : ∀ (y z : Space), gem s k y z = ∑ i ∈ range 8, gcf s (↑k) i * (phU s (oo s (↑(Lh k)) i) y * phU s (oo s (↑(Rh k)) i) z)
  rw [e, e]
  --> ⊢ ∑ i ∈ range 8, gcf s (↑k) i * (phU s (oo s (↑(Lh k)) i) (R y) * phU s (oo s (↑(Rh k)) i) (R z)) = ∑ i ∈ range 8, gcf s (↑k) i * (phU s (oo s (↑(Lh k)) i) y * phU s (oo s (↑(Rh k)) i) z)
  simp only [gcf, oo, vL, vR, Nat.add_mod_left, Nat.mod_eq_of_lt k6, hk, if_false, sum_range_succ, sum_range_zero, Nat.reduceLT, if_true, Nat.reduceMod, Nat.reduceSub]
  simp (disch := omega) only [phU_eq H, if_pos, if_neg, rf_inv h h', show ∀ t : ℕ, (36+2*k+t)%12=(24+2*k+t)%12 by omega]
  linear_combination (gd s k 4*rf (2*s+1) 21 57 ((24+2*k+0)%12) y*rf (2*s+1) 21 57 ((24+2*k+0)%12) z+gd s k 5*rf (2*s+1) 21 57 ((24+2*k+1)%12) y*rf (2*s+1) 21 57 ((24+2*k+1)%12) z)*h y z
lemma rot_h (θ) (y z : Space) : rotateAboutZ θ y 0*rotateAboutZ θ z 0+rotateAboutZ θ y 1*rotateAboutZ θ z 1=y 0*z 0+y 1*z 1 := by
  simp [rotateAboutZ]; /-> ⊢ (Real.cos θ * y.ofLp 0 - Real.sin θ * y.ofLp 1) * (Real.cos θ * z.ofLp 0 - Real.sin θ * z.ofLp 1) + (Real.sin θ * y.ofLp 0 + Real.cos θ * y.ofLp 1) * (Real.sin θ * z.ofLp 0 + Real.cos θ * z.ofLp 1) = … -/ linear_combination (y 0*z 0+y 1*z 1)*Real.sin_sq_add_cos_sq θ
lemma Wv_p (s) : Pauli 6 (Wv s) := by
  intro i j a b x; /-> i j : Fin 12;  a : i ≠ j;  b : ↑i < 6 ↔ ↑j < 6;  x : Fin 12 → Space  ⊢ Wv s (x ∘ ⇑(Equiv.swap i j)) = -Wv s x -/ simp only [Wv_eq, Det, pauli_slater _ i j a b x, mul_neg, sum_neg_distrib]
lemma Wv_s (s) : PureSpin 6 (Wv s) := by
  refine Phi_spin (T:=Fin 8) (fun k t => gcf s k t) (fun k t => phU s (oo s (Lh k) t)) (fun k t => phU s (oo s (Rh k) t)) fun k y z => ?_
  --> k : Fin 6;  y z : Space
  --> ⊢ ∑ t, gcf s ↑k ↑t * (phU s (oo s ↑(Lh k) ↑t) y * phU s (oo s ↑(Rh k) ↑t) z) = ∑ t, gcf s ↑k ↑t * (phU s (oo s ↑(Lh k) ↑t) z * phU s (oo s ↑(Rh k) ↑t) y)
  by_cases h : s=1 ∧ (k:ℕ)=0
  --> h : s = 1 ∧ ↑k = 0
  · simp [Fin.sum_univ_eight, gcf, oo, h.1, h.2]; ring
  --> h : ¬(s = 1 ∧ ↑k = 0)
  · simp only [oo, vL, vR, Nat.add_mod_left, Nat.mod_eq_of_lt k.2, h, if_false, mul_comm]
lemma Wv0 (H : UO.Facts) {R : Space → Space} (h : ∀ y z, R y 0*R z 0+R y 1*R z 1=y 0*z 0+y 1*z 1) (h' : ∀ y, R y 2=y 2) (x) : Wv 0 (R ∘ x) = Wv 0 x := by
  simp only [Wv, Phi, Function.comp, fun k => gem_inv H h h' (s:=0) (k:=k) (by simp)]
lemma Wv1 (H : UO.Facts) : HasAxialMomentum 1 (Wv 1) := by
  intro θ x
  --> θ : ℝ;  x : Fin 12 → Space
  --> ⊢ Wv 1 (rotateAboutZ θ ∘ x) + Wv 1 (rotateAboutZ (-θ) ∘ x) = 2 * Real.cos (↑1 * θ) * Wv 1 x
  have a (y z) : gem 1 0 (rotateAboutZ θ y) (rotateAboutZ θ z)+gem 1 0 (rotateAboutZ (-θ) y) (rotateAboutZ (-θ) z) = 2*Real.cos θ*gem 1 0 y z := by
    simp only [gem, phU_eq H, rf_inv (rot_h _) fun _ => rfl]
    simp [Fin.sum_univ_eight, gcf, oo, rotateAboutZ]; ring
  simp only [Wv, Phi, Function.comp, Fin.prod_univ_succ (n:=5), fun θ (k : Fin 5) => gem_inv H (rot_h θ) (fun _ => rfl) (s:=1) (k:=k.succ) (by simp), ← sum_add_distrib, mul_sum]
  refine sum_congr rfl fun σ _ => ?_
  --> σ : Equiv.Perm (Fin 12);  x✝ : σ ∈ univ  ⊢ (long)
  rw [← mul_add, ← add_mul, a, Nat.cast_one, one_mul]; ring
end X
end
end

-- Module GL
section
noncomputable section
namespace X
open QM Finset
lemma galil {L : ℝ} (h : AtLeast (molecule 12 6 nuclei) L) {ψ φ : Config 12 → ℝ} (a : (molecule 12 6 nuclei).IsState ψ) (b : (molecule 12 6 nuclei).IsState φ) (β : ℝ) (κ : Fin 3 → ℝ) :
    2*β*∑ k, κ k*(∫ x, φ x*pd (fun _ => unit k) ψ x) ≤ (molecule 12 6 nuclei).energy ψ-L+β^2*((molecule 12 6 nuclei).energy φ-L)+6*(1+β^2)*∑ k, κ k^2 := by
  have Tψ : Test ψ := ⟨a.1,a.2.1⟩; have Tφ : Test φ := ⟨b.1,b.2.1⟩
  obtain ⟨θ,sm,dθ,sθ⟩ : ∃ θ : Config 12 → ℝ, ContDiff ℝ (⊤:ℕ∞) θ ∧ (∀ i k x, pd (unitOf i k) θ x=κ k) ∧ ∀ (σ : Equiv.Perm (Fin 12)) x, θ (x ∘ σ)=θ x :=
    ⟨fun x => ∑ i, ∑ k, κ k*x i k, by fun_prop, fun i k x => by
      --> i : Fin 12;  k : Fin 3;  x : Config 12
      --> ⊢ pd (unitOf i k) (fun x => ∑ i, ∑ k, κ k * (x i).ofLp k) x = κ k
      simp (disch := intros; fun_prop) only [pd_sum, pd_const_mul, pd_coordOf]; simp [ite_and], fun σ x => Equiv.sum_comp σ fun i => ∑ k, κ k*x i k⟩
  have d0 := sm.differentiable (by simp); have d1 := a.1.differentiable (by simp); have d2 := b.1.differentiable (by simp)
  --> d0 : Differentiable ℝ θ;  d1 : Differentiable ℝ ψ;  d2 : Differentiable ℝ φ
  have T (c d : Config 12 → ℝ) (hc : ContDiff ℝ (⊤:ℕ∞) c) (hd : ContDiff ℝ (⊤:ℕ∞) d) : Test fun x => c x*ψ x+d x*φ x :=
    ⟨(hc.mul a.1).add (hd.mul b.1), a.2.1.mul_left.add b.2.1.mul_left⟩
  have P (c d : ℝ → ℝ) : Pauli 6 fun x => c (θ x)*ψ x+d (θ x)*φ x := fun i j p q x => by
    --> c d : ℝ → ℝ;  i j : Fin 12;  p : i ≠ j;  q : ↑i < 6 ↔ ↑j < 6;  x : Fin 12 → Space
    --> ⊢ (fun x => c (θ x) * ψ x + d (θ x) * φ x) (x ∘ ⇑(Equiv.swap i j)) = -(fun x => c (θ x) * ψ x + d (θ x) * φ x) x
    simp only [sθ, a.2.2.1 i j p q x, b.2.2.1 i j p q x]; /-> ⊢ c (θ x) * -ψ x + d (θ x) * -φ x = -(c (θ x) * ψ x + d (θ x) * φ x) -/ ring
  set u := fun x => Real.cos (θ x)*ψ x+(-β)*Real.sin (θ x)*φ x with hu
  set v := fun x => Real.sin (θ x)*ψ x+β*Real.cos (θ x)*φ x with hv
  have Tu : Test u := T _ _ (by fun_prop) (by fun_prop)
  have Tv : Test v := T _ _ (by fun_prop) (by fun_prop)
  have A := h u Tu (P _ fun t => -β*Real.sin t); have B := h v Tv (P _ fun t => β*Real.cos t)
  --> A : L * ∫ (x : Fin 12 → Space), u x ^ 2 ≤ (molecule 12 6 nuclei).energy u
  --> B : L * ∫ (x : Fin 12 → Space), v x ^ 2 ≤ (molecule 12 6 nuclei).energy v
  have N (x) : u x^2+v x^2=ψ x^2+β^2*φ x^2 := by
    simp only [hu,hv]; /-> ⊢ (Real.cos (θ x) * ψ x + -β * Real.sin (θ x) * φ x) ^ 2 + (Real.sin (θ x) * ψ x + β * Real.cos (θ x) * φ x) ^ 2 = ψ x ^ 2 + β ^ 2 * φ x ^ 2 -/ linear_combination (ψ x^2+β^2*φ x^2)*Real.sin_sq_add_cos_sq (θ x)
  have K (i k x) : pd (unitOf i k) u x^2+pd (unitOf i k) v x^2 = pd (unitOf i k) ψ x^2+β^2*pd (unitOf i k) φ x^2+κ k^2*ψ x^2+κ k^2*β^2*φ x^2
      +2*β*κ k*(ψ x*pd (unitOf i k) φ x)-2*β*κ k*(φ x*pd (unitOf i k) ψ x) := by
    simp (disch := fun_prop) only [hu, hv, pd_add, pd_mul, pd_const, pd_comp (Real.hasDerivAt_sin _) (d0 x), pd_comp (Real.hasDerivAt_cos _) (d0 x), dθ]
    --> ⊢ (-Real.sin (θ x) * κ k * ψ x + Real.cos (θ x) * pd (unitOf i k) ψ x + ((0 * Real.sin (θ x) + -β * (Real.cos (θ x) * κ k)) * φ x + -β * Real.sin (θ x) * pd (unitOf i k) φ x)) ^ 2 + (Real.cos (θ x) * κ k * ψ x + Real.sin (θ x) * pd (unitOf i k) ψ x + ((0 * Real.cos (θ x) + β * (-Real.sin (θ x) * κ k)) * φ x + β * Real.cos (θ x) * pd (unitOf i k) φ x)) ^ 2 = …
    linear_combination ((pd (unitOf i k) ψ x-β*κ k*φ x)^2+(β*pd (unitOf i k) φ x+κ k*ψ x)^2)*Real.sin_sq_add_cos_sq (θ x)
  clear_value u v
  have W := Weight.molecule (N:=12) 6 nuclei
  --> W : Weight (molecule 12 6 nuclei).potential
  rw [energy_eq W Tu.trial] at A; rw [energy_eq W Tv.trial] at B; rw [energy_eq W Tψ.trial, energy_eq W Tφ.trial]
  --> A : L * ∫ (x : Fin 12 → Space), u x ^ 2 ≤ ∑ i, (∫ (x : Config 12), gradSqOf i u x) / (2 * (molecule 12 6 nuclei).mass i) + ∫ (x : Fin 12 → Space), (molecule 12 6 nuclei).potential x * u x ^ 2
  --> B : L * ∫ (x : Fin 12 → Space), v x ^ 2 ≤ ∑ i, (∫ (x : Config 12), gradSqOf i v x) / (2 * (molecule 12 6 nuclei).mass i) + ∫ (x : Fin 12 → Space), (molecule 12 6 nuclei).potential x * v x ^ 2
  --> ⊢ … ≤ (∑ i, (∫ (x : Config 12), gradSqOf i ψ x) / (2 * (molecule 12 6 nuclei).mass i) + ∫ (x : Fin 12 → Space), (molecule 12 6 nuclei).potential x * ψ x ^ 2) - L + β ^ 2 * ((∑ i, (∫ (x : Config 12), gradSqOf i φ x) / (2 * (molecule 12 6 nuclei).mass i) + ∫ (x : Fin 12 → Space), (molecule 12 6 nuclei).potential x * φ x ^ 2) - L) + 6 * (1 + β ^ 2) * ∑ k, κ k ^ 2
  generalize (molecule 12 6 nuclei).potential = V at *
  --> V : (Fin 12 → Space) → ℝ
  --> A : L * ∫ (x : Fin 12 → Space), u x ^ 2 ≤ … + ∫ (x : Fin 12 → Space), V x * u x ^ 2
  --> B : L * ∫ (x : Fin 12 → Space), v x ^ 2 ≤ … + ∫ (x : Fin 12 → Space), V x * v x ^ 2;  W : Weight V
  --> ⊢ … ≤ (… + ∫ (x : Fin 12 → Space), V x * ψ x ^ 2) - L + β ^ 2 * ((… + ∫ (x : Fin 12 → Space), V x * φ x ^ 2) - L) + 6 * (1 + β ^ 2) * ∑ k, κ k ^ 2
  have N1 := congrArg (integral volume) (funext N)
  --> N1 : ∫ (x : Config 12), u x ^ 2 + v x ^ 2 = ∫ (x : Config 12), ψ x ^ 2 + β ^ 2 * φ x ^ 2
  have N2 : ∫ x, (V x*u x^2+V x*v x^2) = ∫ x, (V x*ψ x^2+β^2*(V x*φ x^2)) := by congr 1; ext x; /-> x : Fin 12 → Space  ⊢ V x * u x ^ 2 + V x * v x ^ 2 = V x * ψ x ^ 2 + β ^ 2 * (V x * φ x ^ 2) -/ linear_combination V x*N x
  have K1 (i k) := congrArg (integral volume) (funext (K i k))
  --> K1 : ∀ (i : Fin 12) (k : Fin 3), ∫ (x : Config 12), pd (unitOf i k) u x ^ 2 + pd (unitOf i k) v x ^ 2 = ∫ (x : Config 12), pd (unitOf i k) ψ x ^ 2 + β ^ 2 * pd (unitOf i k) φ x ^ 2 + κ k ^ 2 * ψ x ^ 2 + κ k ^ 2 * β ^ 2 * φ x ^ 2 + 2 * β * κ k * (ψ x * pd (unitOf i k) φ x) - 2 * β * κ k * (φ x * pd (unitOf i k) ψ x)
  have e (k x) : pd (fun _ => unit k) ψ x = ∑ i, pd (unitOf i k) ψ x := by simp only [pd, unitOf, ← map_sum, univ_sum_single]
  --> e : ∀ (k : Fin 3) (x : Fin 12 → Space), pd (fun x => unit k) ψ x = ∑ i, pd (unitOf i k) ψ x
  have bp (w) : ∫ x, ψ x*pd w φ x = -∫ x, φ x*pd w ψ x := by rw [by_parts Tψ.trial.tempered Tφ.trial]; /-> ⊢ -∫ (x : Config 12), pd w ψ x * φ x = -∫ (x : Config 12), φ x * pd w ψ x -/ simp only [mul_comm]
  simp only [e, mul_sum _ _ (φ _), gradSqOf, molecule] at A B ⊢
  --> A : L * ∫ (x : Fin 12 → Space), u x ^ 2 ≤ ∑ i, (∫ (x : Config 12), ∑ k, pd (unitOf i k) u x ^ 2) / (2 * 1) + …
  --> B : L * ∫ (x : Fin 12 → Space), v x ^ 2 ≤ ∑ i, (∫ (x : Config 12), ∑ k, pd (unitOf i k) v x ^ 2) / (2 * 1) + …
  --> ⊢ 2 * β * ∑ x, κ x * ∫ (x_1 : Config 12), ∑ i, φ x_1 * pd (unitOf i x) ψ x_1 ≤ (∑ i, (∫ (x : Config 12), ∑ k, pd (unitOf i k) ψ x ^ 2) / (2 * 1) + …) - L + β ^ 2 * ((∑ i, (∫ (x : Config 12), ∑ k, pd (unitOf i k) φ x ^ 2) / (2 * 1) + …) - L) + 6 * (1 + β ^ 2) * ∑ k, κ k ^ 2
  simp (disch := intros; fun_prop) only [integral_add, integral_sub, integral_const_mul, integral_finsetSum, a.2.2.2, b.2.2.2, bp] at N1 N2 K1 A B ⊢
  --> N1 : (∫ (a : Config 12), u a ^ 2) + ∫ (a : Config 12), v a ^ 2 = 1 + β ^ 2 * 1
  --> N2 : (∫ (a : Fin 12 → Space), V a * u a ^ 2) + ∫ (a : Fin 12 → Space), V a * v a ^ 2 = (∫ (a : Fin 12 → Space), V a * ψ a ^ 2) + β ^ 2 * ∫ (a : Fin 12 → Space), V a * φ a ^ 2
  --> K1 : ∀ (i : Fin 12) (k : Fin 3), (∫ (a : Config 12), pd (unitOf i k) u a ^ 2) + ∫ (a : Config 12), pd (unitOf i k) v a ^ 2 = (((∫ (a : Config 12), pd (unitOf i k) ψ a ^ 2) + β ^ 2 * ∫ (a : Config 12), pd (unitOf i k) φ a ^ 2) + κ k ^ 2 * 1 + κ k ^ 2 * β ^ 2 * 1 + 2 * β * κ k * -∫ (x : Config 12), φ x * pd (unitOf i k) ψ x) - 2 * β * κ k * ∫ (x : Config 12), φ x * pd (unitOf i k) ψ x
  --> A : L * ∫ (x : Fin 12 → Space), u x ^ 2 ≤ ∑ x, (∑ i, ∫ (a : Config 12), pd (unitOf x i) u a ^ 2) / (2 * 1) + …
  --> B : L * ∫ (x : Fin 12 → Space), v x ^ 2 ≤ ∑ x, (∑ i, ∫ (a : Config 12), pd (unitOf x i) v a ^ 2) / (2 * 1) + …
  --> ⊢ 2 * β * ∑ x, κ x * ∑ i, ∫ (a : Config 12), φ a * pd (unitOf i x) ψ a ≤ (∑ x, (∑ i, ∫ (a : Config 12), pd (unitOf x i) ψ a ^ 2) / (2 * 1) + …) - L + β ^ 2 * ((∑ x, (∑ i, ∫ (a : Config 12), pd (unitOf x i) φ a ^ 2) / (2 * 1) + …) - L) + 6 * (1 + β ^ 2) * ∑ k, κ k ^ 2
  have K2 (k) := sum_congr (s₁:=univ) rfl fun i _ => K1 i k
  --> K2 : ∀ (k : Fin 3), ∑ i, ((∫ (a : Config 12), pd (unitOf i k) u a ^ 2) + ∫ (a : Config 12), pd (unitOf i k) v a ^ 2) = ∑ i, ((((∫ (a : Config 12), pd (unitOf i k) ψ a ^ 2) + β ^ 2 * ∫ (a : Config 12), pd (unitOf i k) φ a ^ 2) + κ k ^ 2 * 1 + κ k ^ 2 * β ^ 2 * 1 + 2 * β * κ k * -∫ (x : Config 12), φ x * pd (unitOf i k) ψ x) - 2 * β * κ k * ∫ (x : Config 12), φ x * pd (unitOf i k) ψ x)
  simp only [Fin.sum_univ_three, ← sum_div, sum_add_distrib, sum_sub_distrib, ← mul_sum, sum_neg_distrib, sum_const, card_univ, Fintype.card_fin, nsmul_eq_mul, Nat.cast_ofNat] at K2 A B ⊢
  --> K2 : ∀ (k : Fin 3), (∑ x, ∫ (a : Config 12), pd (unitOf x k) u a ^ 2) + ∑ x, ∫ (a : Config 12), pd (unitOf x k) v a ^ 2 = (((∑ x, ∫ (a : Config 12), pd (unitOf x k) ψ a ^ 2) + β ^ 2 * ∑ i, …) + κ k ^ 2 * (12 * 1) + κ k ^ 2 * β ^ 2 * (12 * 1) + 2 * β * κ k * -∑ x, ∫ (x_1 : Config 12), φ x_1 * pd (unitOf x k) ψ x_1) - 2 * β * κ k * ∑ i, …
  --> A : L * ∫ (x : Fin 12 → Space), u x ^ 2 ≤ (((∑ x, ∫ (a : Config 12), pd (unitOf x 0) u a ^ 2) + ∑ x, ∫ (a : Config 12), pd (unitOf x 1) u a ^ 2) + ∑ x, ∫ (a : Config 12), pd (unitOf x 2) u a ^ 2) / (2 * 1) + …
  --> B : L * ∫ (x : Fin 12 → Space), v x ^ 2 ≤ (((∑ x, ∫ (a : Config 12), pd (unitOf x 0) v a ^ 2) + ∑ x, ∫ (a : Config 12), pd (unitOf x 1) v a ^ 2) + ∑ x, ∫ (a : Config 12), pd (unitOf x 2) v a ^ 2) / (2 * 1) + …
  --> ⊢ (long)
  linear_combination A+B+N2-L*N1+(K2 0+K2 1+K2 2)/2
lemma reg_b {f} (T : Trial f) (h : before.Allowed f) (p : 0<∫ x, f x^2) {E} (e : before.energy f ≤ E*∫ x, f x^2) : Regular before ∧ before.groundEnergy ≤ E := by
  have A : Admits before.Allowed f := ((smoothable_pauli 6).and ((smoothable_spin 6).and ((smoothable_axial 0).and
    (smoothable_sign (g:=fun r => !₂[r 0, -r 1, r 2]) 1 (by simp [Fin.sum_univ_three]))))).admits T h
  have R : Regular before := (regular_molecule 12 6 nuclei).restrict A p fun t f g _ _ a b =>
    ⟨fun j h x => by simp only [sum_add_distrib, ← mul_sum, ← a.1 j h x, ← b.1 j h x], fun θ x => by linear_combination t*a.2.1 θ x+b.2.1 θ x, fun x => by linear_combination t*a.2.2 x+b.2.2 x⟩
  exact ⟨R, R.groundEnergy_le A p e⟩
lemma reg_a {f} (T : Trial f) (h : after.Allowed f) (p : 0<∫ x, f x^2) {E} (e : after.energy f ≤ E*∫ x, f x^2) : Regular after ∧ after.groundEnergy ≤ E := by
  have A : Admits after.Allowed f := ((smoothable_pauli 6).and ((smoothable_spin 6).and (smoothable_axial 1))).admits T h
  have R : Regular after := (regular_molecule 12 6 nuclei).restrict A p fun t f g _ _ a b =>
    ⟨fun j h x => by simp only [sum_add_distrib, ← mul_sum, ← a.1 j h x, ← b.1 j h x], fun θ x => by linear_combination t*a.2 θ x+b.2 θ x⟩
  exact ⟨R, R.groundEnergy_le A p e⟩
lemma near {S : Particles 12} (R : Regular S) {ε} (h : 0<ε) : ∃ ψ, S.IsState ψ ∧ S.energy ψ ≤ S.groundEnergy+ε := by
  by_contra! k
  --> k : ∀ (ψ : (Fin 12 → Space) → ℝ), S.IsState ψ → S.groundEnergy + ε < S.energy ψ  ⊢ False
  linarith [R.le_groundEnergy_iff_states.2 fun ψ a => (k ψ a).le]
def QQ (ψ φ : Config 12 → ℝ) := ∑ k, (∫ x, φ x*pd (fun _ => unit k) ψ x)^2
lemma claims {B B' : ℝ} (h : ∀ ε>0, ∃ ψ φ, before.IsState ψ ∧ after.IsState φ ∧ before.energy ψ ≤ before.groundEnergy+ε ∧ after.energy φ ≤ after.groundEnergy+ε ∧ QQ ψ φ ≤ B) (hB : B<B') :
    Claim 0 ∧ ¬Claim B' := by
  unfold Claim quantity transitionValue
  suffices ∀ S : Set ℝ, 0 ∈ S → (∀ a ∈ S, a ≤ B) → 0 ≤ sSup S ∧ ¬B' ≤ sSup S by
    --> this : ∀ (S : Set ℝ), 0 ∈ S → (∀ a ∈ S, a ≤ B) → 0 ≤ sSup S ∧ ¬B' ≤ sSup S  ⊢ (long)
    refine this _ ⟨1, one_pos, fun _ _ _ _ _ _ => by positivity⟩ ?_
    --> ⊢ ∀ a ∈ {a | ∃ ε > 0, ∀ (ψ φ : (Fin 12 → Space) → ℝ), before.IsState ψ → after.IsState φ → before.energy ψ ≤ before.groundEnergy + ε → after.energy φ ≤ after.groundEnergy + ε → a ≤ (fun ψ φ => ∑ k, (∫ (x : Fin 12 → Space), φ x * (fderiv ℝ ψ x) fun x => EuclideanSpace.single k 1) ^ 2) ψ φ}, a ≤ B
    rintro a ⟨ε,e,k⟩; obtain ⟨ψ,φ,p,q,r,s,t⟩ := h ε e; exact (k ψ φ p q r s).trans t
  exact fun S z u => ⟨le_csSup ⟨B,u⟩ z, not_le.2 ((csSup_le ⟨0,z⟩ u).trans_lt hB)⟩
lemma galQ {L : ℝ} (h : AtLeast (molecule 12 6 nuclei) L) {ψ φ} (a : before.IsState ψ) (b : after.IsState φ) (β : ℝ) :
    β^2/(6*(1+β^2))*QQ ψ φ ≤ before.energy ψ-L+β^2*(after.energy φ-L) := by
  have := galil h ⟨a.1,a.2.1,a.2.2.1.1,a.2.2.2⟩ ⟨b.1,b.2.1,b.2.2.1.1,b.2.2.2⟩ β fun k => β/(6*(1+β^2))*∫ x, φ x*pd (fun _ => unit k) ψ x
  --> this : 2 * β * ∑ k, (β / (6 * (1 + β ^ 2)) * ∫ (x : Fin 12 → Space), φ x * pd (fun x => unit k) ψ x) * ∫ (x : Config 12), φ x * pd (fun x => unit k) ψ x ≤ (molecule 12 6 nuclei).energy ψ - L + β ^ 2 * ((molecule 12 6 nuclei).energy φ - L) + 6 * (1 + β ^ 2) * ∑ k, (β / (6 * (1 + β ^ 2)) * ∫ (x : Fin 12 → Space), φ x * pd (fun x => unit k) ψ x) ^ 2
  refine le_trans (le_of_eq ?_) (sub_le_iff_le_add.2 this)
  --> ⊢ β ^ 2 / (6 * (1 + β ^ 2)) * QQ ψ φ = (2 * β * ∑ k, (β / (6 * (1 + β ^ 2)) * ∫ (x : Fin 12 → Space), φ x * pd (fun x => unit k) ψ x) * ∫ (x : Config 12), φ x * pd (fun x => unit k) ψ x) - 6 * (1 + β ^ 2) * ∑ k, (β / (6 * (1 + β ^ 2)) * ∫ (x : Fin 12 → Space), φ x * pd (fun x => unit k) ψ x) ^ 2
  simp only [QQ, Fin.sum_univ_three]; field_simp; /-> ⊢ β ^ 2 * ((∫ (x : Config 12), φ x * pd (fun x => unit 0) ψ x) ^ 2 + (∫ (x : Config 12), φ x * pd (fun x => unit 1) ψ x) ^ 2 + (∫ (x : Config 12), φ x * pd (fun x => unit 2) ψ x) ^ 2) = β ^ 2 * ((∫ (x : Config 12), φ x * pd (fun x => unit 0) ψ x) ^ 2 + (∫ (x : Config 12), φ x * pd (fun x => unit 1) ψ x) ^ 2 + (∫ (x : Config 12), φ x * pd (fun x => unit 2) ψ x) ^ 2) * (2 - 1) -/ ring
end X
end
end

-- Module TA
section
noncomputable section
namespace X
open QM Finset Filter Topology
notation "Wf" => Config 12 → ℝ
abbrev MM := molecule 12 6 nuclei
macro "jsplit" loc:(Lean.Parser.Tactic.location)? : tactic => `(tactic| simp (disch := intros; fun_prop) only [integral_add, integral_sub, integral_finsetSum, integral_const_mul, integral_div, integral_neg] $[$loc]?)
lemma MW : Weight MM.potential := Weight.molecule ..
def qe (E : ℝ) (u v : Wf) := form MM u v-E*∫ x, u x*v x
lemma qe_c (E u v) : qe E u v = qe E v u := by simp only [qe, form, mul_comm]
lemma qe_s (E u) : qe E u u = MM.energy u-E*∫ x, u x^2 := by simp only [qe, form_self, sq]
lemma qe_a (E t) {u v w} (a : Test u) (b : Test v) (c : Test w) : qe E w (fun x => t*u x+v x) = t*qe E w u+qe E w v := by
  simp only [qe_c E w]; simp only [qe, add_mul, mul_assoc]
  --> ⊢ form MM (fun x => t * u x + v x) w - E * ∫ (x : Config 12), t * (u x * w x) + v x * w x = t * (form MM u w - E * ∫ (x : Config 12), u x * w x) + (form MM v w - E * ∫ (x : Config 12), v x * w x)
  rw [form_add MW (a.const_mul t).trial b.trial c.trial, form_const_mul]; jsplit; /-> ⊢ t * form MM u w + form MM v w - E * ((t * ∫ (a : Config 12), u a * w a) + ∫ (a : Config 12), v a * w a) = … + (form MM v w - E * ∫ (a : Config 12), v a * w a) -/ ring
def ndn (u : Wf) (x : Config 12) := ∑ i, ∑ k, pd (unitOf i k) u x^2+u x^2
lemma ndn_i {u} (h : Test u) : Integrable (ndn u) := by unfold ndn; /-> ⊢ Integrable (fun x => ∑ i, ∑ k, pd (unitOf i k) u x ^ 2 + u x ^ 2) volume -/ fun_prop
lemma ener : ∃ C, 0 ≤ C ∧ ∀ u, Test u → |MM.energy u-(∫ x, ndn u x)/2| ≤ (∫ x, ndn u x)/4+C*∫ x, u x^2 := by
  have M : Mild MM.potential := by simp only [molecule]; /-> ⊢ Mild fun x => coulomb nuclei x + nuclearRepulsion nuclei -/ fun_prop
  obtain ⟨C,h⟩ := M.small (1/4) (by norm_num)
  --> C : ℝ
  --> h : ∀ (ψ : Config 12 → ℝ), Test ψ → ∫ (x : Config 12), |MM.potential x| * ψ x ^ 2 ≤ (1 / 4 * ∑ i, ∫ (x : Config 12), gradSqOf i ψ x) + C * ∫ (x : Config 12), ψ x ^ 2
  refine ⟨|C|+1, by positivity, fun u T => ?_⟩
  --> u : (Fin 12 → Space) → ℝ;  T : Test u
  --> ⊢ … ≤ (∫ (x : Config 12), ndn u x) / 4 + (|C| + 1) * ∫ (x : Fin 12 → Space), u x ^ 2
  have a := (abs_integral_le_integral_abs (f:=fun x => MM.potential x*u x^2)).trans (le_trans (by simp [abs_mul]; rfl) (h u T))
  --> a : |∫ (a : Fin 12 → Space), MM.potential a * u a ^ 2| ≤ (1 / 4 * ∑ i, ∫ (x : Config 12), gradSqOf i u x) + C * ∫ (x : Config 12), u x ^ 2
  have n : 0 ≤ ∫ x, u x^2 := by positivity
  have e : ∫ x, ndn u x = (∑ i, ∫ x, gradSqOf i u x)+∫ x, u x^2 := by simp only [ndn, gradSqOf]; /-> ⊢ ∫ (x : Config 12), ∑ i, ∑ k, pd (unitOf i k) u x ^ 2 + u x ^ 2 = (∑ i, ∫ (x : Config 12), ∑ k, pd (unitOf i k) u x ^ 2) + ∫ (x : Fin 12 → Space), u x ^ 2 -/ jsplit
  rw [energy_eq MW T.trial, e]; simp only [show ∀ i, MM.mass i=1 from fun _ => rfl, ← sum_div]
  --> ⊢ |((∑ i, ∫ (x : Config 12), gradSqOf i u x) / (2 * 1) + ∫ (x : Fin 12 → Space), MM.potential x * u x ^ 2) - ((∑ i, ∫ (x : Config 12), gradSqOf i u x) + ∫ (x : Fin 12 → Space), u x ^ 2) / 2| ≤ ((∑ i, ∫ (x : Config 12), gradSqOf i u x) + ∫ (x : Fin 12 → Space), u x ^ 2) / 4 + …
  rw [abs_le] at *
  --> a : -(… + C * ∫ (x : Config 12), u x ^ 2) ≤ ∫ (a : Fin 12 → Space), MM.potential a * u a ^ 2 ∧ ∫ (a : Fin 12 → Space), MM.potential a * u a ^ 2 ≤ (1 / 4 * ∑ i, ∫ (x : Config 12), gradSqOf i u x) + C * ∫ (x : Config 12), u x ^ 2
  --> ⊢ (long)
  constructor <;> linarith [mul_le_mul_of_nonneg_right (le_abs_self C) n, a.1, a.2]
structure EB (u : ℕ → Wf) : Prop where
  t : ∀ n, Test (u n)
  b : ∃ C, ∀ n, ∫ x, ndn (u n) x ≤ C
lemma EB.q {u} (h : EB u) (E) : ∃ C, ∀ n, qe E (u n) (u n) ≤ C := by
  obtain ⟨C,c,k⟩ := ener; obtain ⟨B,b⟩ := h.b
  --> C : ℝ;  c : 0 ≤ C
  --> k : ∀ (u : (Fin 12 → Space) → ℝ), Test u → |MM.energy u - (∫ (x : Config 12), ndn u x) / 2| ≤ (∫ (x : Config 12), ndn u x) / 4 + C * ∫ (x : Fin 12 → Space), u x ^ 2
  --> B : ℝ;  b : ∀ (n : ℕ), ∫ (x : Config 12), ndn (u n) x ≤ B
  refine ⟨B+(C+|E|)*B, fun n => ?_⟩
  --> n : ℕ  ⊢ qe E (u n) (u n) ≤ B + (C + |E|) * B
  have T := h.t n
  --> T : Test (u n)
  have a : ∫ x, u n x^2 ≤ ∫ x, ndn (u n) x := integral_mono (by fun_prop) (ndn_i T) fun x => le_add_of_nonneg_left (by positivity)
  have z : 0 ≤ ∫ x, u n x^2 := by positivity
  rw [qe_s]
  --> ⊢ MM.energy (u n) - E * ∫ (x : Config 12), u n x ^ 2 ≤ B + (C + |E|) * B
  linarith [(abs_le.1 (k _ T)).2, b n, mul_le_mul_of_nonneg_left (a.trans (b n)) (by positivity : 0 ≤ C+|E|), mul_le_mul_of_nonneg_right (neg_le_abs E) z]
lemma tdiff {u : Wf} (h : Test u) : Differentiable ℝ u := h.smooth.differentiable (by simp)
lemma EB.dom {u v w : ℕ → Wf} (a : EB u) (b : EB v) (T : ∀ n, Test (w n)) {c : ℝ} (hc : 0 ≤ c) (h : ∀ n x, ndn (w n) x ≤ c*(ndn (u n) x+ndn (v n) x)) : EB w := by
  obtain ⟨A,p⟩ := a.b; obtain ⟨B,q⟩ := b.b
  --> A : ℝ;  p : ∀ (n : ℕ), ∫ (x : Config 12), ndn (u n) x ≤ A;  B : ℝ
  --> q : ∀ (n : ℕ), ∫ (x : Config 12), ndn (v n) x ≤ B
  refine ⟨T, c*(A+B), fun n => (integral_mono (ndn_i (T n)) (((ndn_i (a.t n)).add (ndn_i (b.t n))).const_mul c) (h n)).trans ?_⟩
  --> n : ℕ  ⊢ ∫ (x : Config 12), c * (ndn (u n) + ndn (v n)) x ≤ c * (A + B)
  rw [integral_const_mul, integral_add' (ndn_i (a.t n)) (ndn_i (b.t n))]; gcongr; /-> ⊢ ∫ (a : Config 12), ndn (u n) a ≤ A -/ exacts [p n, q n]
lemma EB.add {u v : ℕ → Wf} (a : EB u) (b : EB v) : EB fun n x => u n x+v n x :=
  a.dom b (fun n => (a.t n).add (b.t n)) zero_le_two fun n x => by
    --> ⊢ ndn (fun x => u n x + v n x) x ≤ 2 * (ndn (u n) x + ndn (v n) x)
    simp only [ndn, pd_add (tdiff (a.t n) x) (tdiff (b.t n) x)]
    --> ⊢ ∑ x_1, ∑ x_2, (pd (unitOf x_1 x_2) (u n) x + pd (unitOf x_1 x_2) (v n) x) ^ 2 + (u n x + v n x) ^ 2 ≤ 2 * (∑ i, ∑ k, pd (unitOf i k) (u n) x ^ 2 + u n x ^ 2 + (∑ i, ∑ k, pd (unitOf i k) (v n) x ^ 2 + v n x ^ 2))
    rw [add_add_add_comm, mul_add]; simp only [← sum_add_distrib, mul_sum]
    --> ⊢ … ≤ ∑ x_1, ∑ i, 2 * (pd (unitOf x_1 i) (u n) x ^ 2 + pd (unitOf x_1 i) (v n) x ^ 2) + 2 * (u n x ^ 2 + v n x ^ 2)
    gcongr <;> exact add_sq_le
structure Mu (F : Wf) : Prop where
  s : ContDiff ℝ (⊤:ℕ∞) F
  b : ∃ C, ∀ x, ndn F x ≤ C
lemma tmul {F u : Wf} (s : ContDiff ℝ (⊤:ℕ∞) F) (T : Test u) : Test fun x => F x*u x := ⟨s.mul T.smooth, T.compact.mul_left⟩
lemma EB.mul {u F} (a : EB u) (m : Mu F) : EB fun n x => F x*u n x := by
  obtain ⟨C,h⟩ := m.b
  --> C : ℝ;  h : ∀ (x : Config 12), ndn F x ≤ C
  refine a.dom a (fun n => tmul m.s (a.t n)) (le_trans (by unfold ndn; positivity) (h 0)) fun n x => le_trans ?_ (mul_le_mul_of_nonneg_right (h x) (by unfold ndn; /-> n : ℕ;  x : Config 12  ⊢ 0 ≤ ∑ i, ∑ k, pd (unitOf i k) (u n) x ^ 2 + u n x ^ 2 + (∑ i, ∑ k, pd (unitOf i k) (u n) x ^ 2 + u n x ^ 2) -/ positivity))
  --> n : ℕ;  x : Config 12  ⊢ ndn (fun x => F x * u n x) x ≤ ndn F x * (ndn (u n) x + ndn (u n) x)
  simp only [ndn, pd_mul (m.s.differentiable (by simp) x) (tdiff (a.t n) x)]
  --> ⊢ ∑ x_1, ∑ x_2, (pd (unitOf x_1 x_2) F x * u n x + F x * pd (unitOf x_1 x_2) (u n) x) ^ 2 + (F x * u n x) ^ 2 ≤ (∑ i, ∑ k, pd (unitOf i k) F x ^ 2 + F x ^ 2) * (∑ i, ∑ k, pd (unitOf i k) (u n) x ^ 2 + u n x ^ 2 + (∑ i, ∑ k, pd (unitOf i k) (u n) x ^ 2 + u n x ^ 2))
  refine (add_le_add (sum_le_sum fun i _ => sum_le_sum fun k _ => add_sq_le) le_rfl).trans ?_
  --> ⊢ ∑ i, ∑ i_1, 2 * ((pd (unitOf i i_1) F x * u n x) ^ 2 + (F x * pd (unitOf i i_1) (u n) x) ^ 2) + (F x * u n x) ^ 2 ≤ …
  simp only [mul_pow, ← mul_sum, sum_add_distrib, ← sum_mul]
  --> ⊢ 2 * ((∑ i, ∑ i_1, pd (unitOf i i_1) F x ^ 2) * u n x ^ 2 + F x ^ 2 * ∑ i, ∑ i_1, pd (unitOf i i_1) (u n) x ^ 2) + F x ^ 2 * u n x ^ 2 ≤ …
  linarith [(by positivity : 0 ≤ (∑ i, ∑ k, pd (unitOf i k) F x^2)*∑ i, ∑ k, pd (unitOf i k) (u n) x^2), sq_nonneg (F x*u n x)]
structure MinS (S : Particles 12) (ψ : ℕ → Wf) : Prop where
  st : ∀ n, S.IsState (ψ n)
  eb : EB ψ
  lim : Tendsto (fun n => S.energy (ψ n)) atTop (𝓝 S.groundEnergy)
  null : ∀ u, EB u → (∀ n, S.Allowed (u n)) → Tendsto (fun n => qe S.groundEnergy (ψ n) (u n)) atTop (𝓝 0)
lemma qe_nn {P} (R : Regular (MM.restrict P)) {u} (T : Test u) (h : (MM.restrict P).Allowed u) : 0 ≤ qe (MM.restrict P).groundEnergy u u := by
  rw [qe_s]; /-> ⊢ 0 ≤ MM.energy u - (MM.restrict P).groundEnergy * ∫ (x : Config 12), u x ^ 2 -/ exact sub_nonneg.2 (R.le_groundEnergy_iff.1 le_rfl u T h)
lemma mins {P} (R : Regular (MM.restrict P)) : ∃ ψ, MinS (MM.restrict P) ψ := by
  choose ψ a b using fun n : ℕ => near R (ε:=1/(n+1)) (by positivity)
  --> ψ : ℕ → (Fin 12 → Space) → ℝ;  a : ∀ (n : ℕ), (MM.restrict P).IsState (ψ n)
  --> b : ∀ (n : ℕ), (MM.restrict P).energy (ψ n) ≤ (MM.restrict P).groundEnergy + 1 / (↑n + 1)
  have T (n) : Test (ψ n) := ⟨(a n).1,(a n).2.1⟩
  have L := tendsto_of_tendsto_of_tendsto_of_le_of_le tendsto_const_nhds (by simpa only [add_zero] using tendsto_one_div_add_atTop_nhds_zero_nat.const_add (MM.restrict P).groundEnergy)
    (fun n => R.le_groundEnergy_iff_states.1 le_rfl _ (a n)) b
  --> L : Tendsto (fun n => (MM.restrict P).energy (ψ n)) atTop (𝓝 (MM.restrict P).groundEnergy)
  refine ⟨ψ, a, ⟨T, ?_⟩, L, fun u e h => ?_⟩
  --> ⊢ ∃ C, ∀ (n : ℕ), ∫ (x : Config 12), ndn (ψ n) x ≤ C
  · obtain ⟨C,-,k⟩ := ener
    --> C : ℝ
    --> k : ∀ (u : (Fin 12 → Space) → ℝ), Test u → |MM.energy u - (∫ (x : Config 12), ndn u x) / 2| ≤ (∫ (x : Config 12), ndn u x) / 4 + C * ∫ (x : Fin 12 → Space), u x ^ 2
    refine ⟨4*(C+(MM.restrict P).groundEnergy+1), fun n => ?_⟩
    --> n : ℕ  ⊢ ∫ (x : Config 12), ndn (ψ n) x ≤ 4 * (C + (MM.restrict P).groundEnergy + 1)
    have p := (abs_le.1 (k _ (T n))).1; rw [(a n).2.2.2] at p
    --> p : -((∫ (x : Config 12), ndn (ψ n) x) / 4 + C * 1) ≤ MM.energy (ψ n) - (∫ (x : Config 12), ndn (ψ n) x) / 2
    have q : MM.energy _ ≤ _ := b n
    --> q : MM.energy (ψ n) ≤ (MM.restrict P).groundEnergy + 1 / (↑n + 1)
    have : 1/((n:ℝ)+1) ≤ 1 := by rw [div_le_one (by positivity)]; /-> ⊢ 1 ≤ ↑n + 1 -/ simp
    linarith
  --> u : ℕ → Config 12 → ℝ;  e : EB u;  h : ∀ (n : ℕ), (MM.restrict P).Allowed (u n)
  --> ⊢ Tendsto (fun n => qe (MM.restrict P).groundEnergy (ψ n) (u n)) atTop (𝓝 0)
  obtain ⟨C,c⟩ := e.q (MM.restrict P).groundEnergy
  --> C : ℝ;  c : ∀ (n : ℕ), qe (MM.restrict P).groundEnergy (u n) (u n) ≤ C
  refine squeeze_zero_norm (fun n => Real.abs_le_sqrt ?_) (by simpa only [sub_self, mul_zero, Real.sqrt_zero] using ((L.sub_const (MM.restrict P).groundEnergy).const_mul C).sqrt)
  --> n : ℕ  ⊢ … ^ 2 ≤ C * ((MM.restrict P).energy (ψ n) - (MM.restrict P).groundEnergy)
  have z := qe_nn R (T n) (a n).2.2.1
  --> z : 0 ≤ qe (MM.restrict P).groundEnergy (ψ n) (ψ n)
  have s : qe (MM.restrict P).groundEnergy (ψ n) (ψ n) = (MM.restrict P).energy (ψ n)-(MM.restrict P).groundEnergy := by rw [qe_s, (a n).2.2.2, mul_one]; /-> ⊢ MM.energy (ψ n) - (MM.restrict P).groundEnergy = (MM.restrict P).energy (ψ n) - (MM.restrict P).groundEnergy -/ rfl
  have K (t : ℝ) := qe_nn R (((e.t n).const_mul t).add (T n)) (u:=fun x => t*u n x+ψ n x) (R.sector.subspace.2 t _ _ ⟨e.t n, h n⟩ ⟨T n, (a n).2.2.1⟩).2
  --> K : ∀ (t : ℝ), 0 ≤ qe (MM.restrict P).groundEnergy (fun x => t * u n x + ψ n x) fun x => t * u n x + ψ n x
  rw [← s]
  --> ⊢ qe (MM.restrict P).groundEnergy (ψ n) (u n) ^ 2 ≤ C * qe (MM.restrict P).groundEnergy (ψ n) (ψ n)
  generalize (MM.restrict P).groundEnergy = E at *
  --> E : ℝ;  b : ∀ (n : ℕ), (MM.restrict P).energy (ψ n) ≤ E + 1 / (↑n + 1)
  --> L : Tendsto (fun n => (MM.restrict P).energy (ψ n)) atTop (𝓝 E);  c : ∀ (n : ℕ), qe E (u n) (u n) ≤ C
  --> z : 0 ≤ qe E (ψ n) (ψ n);  s : qe E (ψ n) (ψ n) = (MM.restrict P).energy (ψ n) - E
  --> K : ∀ (t : ℝ), 0 ≤ qe E (fun x => t * u n x + ψ n x) fun x => t * u n x + ψ n x
  --> ⊢ qe E (ψ n) (u n) ^ 2 ≤ C * qe E (ψ n) (ψ n)
  have := discrim_le_zero (a:=qe E (u n) (u n)) (b:=2*qe E (ψ n) (u n)) (c:=qe E (ψ n) (ψ n)) fun t => by
    --> t : ℝ  ⊢ 0 ≤ qe E (u n) (u n) * (t * t) + 2 * qe E (ψ n) (u n) * t + qe E (ψ n) (ψ n)
    have := K t
    --> this : 0 ≤ qe E (fun x => t * u n x + ψ n x) fun x => t * u n x + ψ n x
    rw [qe_a _ _ (e.t n) (T n) (((e.t n).const_mul t).add (T n)), qe_c _ _ (u n), qe_c _ _ (ψ n), qe_a _ _ (e.t n) (T n) (e.t n), qe_a _ _ (e.t n) (T n) (T n), qe_c _ (u n) (ψ n)] at this
    --> this : 0 ≤ t * (t * qe E (u n) (u n) + qe E (ψ n) (u n)) + (t * qe E (ψ n) (u n) + qe E (ψ n) (ψ n))
    linarith
  --> this : discrim (qe E (u n) (u n)) (2 * qe E (ψ n) (u n)) (qe E (ψ n) (ψ n)) ≤ 0
  rw [discrim] at this; /-> this : (2 * qe E (ψ n) (u n)) ^ 2 - 4 * qe E (u n) (u n) * qe E (ψ n) (ψ n) ≤ 0 -/ linarith [mul_le_mul_of_nonneg_right (c n) z]
structure Sy (g : Space → Space) : Prop where
  t : ∀ {u : Wf}, Test u → Test fun x => u (g ∘ x)
  i : ∀ u : Wf, ∫ x : Config 12, u (g ∘ x) = ∫ x, u x
  k : ∀ (u v : Wf) x i, ∑ k, pd (unitOf i k) (fun x => u (g ∘ x)) x*pd (unitOf i k) (fun x => v (g ∘ x)) x = ∑ k, pd (unitOf i k) u (g ∘ x)*pd (unitOf i k) v (g ∘ x)
  z : ∀ (u : Wf) x, pd (fun _ => unit 2) (fun x => u (g ∘ x)) x = pd (fun _ => unit 2) u (g ∘ x)
  v : ∀ x, MM.potential (g ∘ x) = MM.potential x
lemma sy_of (a b c d : ℝ) (h1 : a^2+c^2=1) (h2 : b^2+d^2=1) (h3 : a*b+c*d=0) (h4 : a^2+b^2=1) (h5 : c^2+d^2=1) (h6 : a*c+b*d=0) :
    Sy fun r => !₂[a*r 0+b*r 1, c*r 0+d*r 1, r 2] := by
  let g0 : Space →ₗᵢ[ℝ] Space := ⟨⟨⟨fun r => !₂[a*r 0+b*r 1, c*r 0+d*r 1, r 2], fun x y => by ext k; fin_cases k <;> simp <;> ring⟩, fun t x => by ext k; /-> t : ℝ;  x : Space;  k : Fin 3  ⊢ ({ toFun := …, map_add' := ⋯ }.toFun (t • x)).ofLp k = ((RingHom.id ℝ) t • { toFun := fun r => !₂[a * r.ofLp 0 + b * r.ofLp 1, c * r.ofLp 0 + d * r.ofLp 1, r.ofLp 2], map_add' := ⋯ }.toFun x).ofLp k -/ fin_cases k <;> simp <;> ring⟩,
    fun r => by simp only [EuclideanSpace.norm_eq]; congr 1; simp [Fin.sum_univ_three]; /-> r : Space  ⊢ (a * r.ofLp 0 + b * r.ofLp 1) ^ 2 + (c * r.ofLp 0 + d * r.ofLp 1) ^ 2 = r.ofLp 0 ^ 2 + r.ofLp 1 ^ 2 -/ linear_combination r 0^2*h1+r 1^2*h2+2*r 0*r 1*h3⟩
  obtain ⟨g,hg⟩ : ∃ g : Space ≃ₗᵢ[ℝ] Space, ⇑g = fun r => !₂[a*r 0+b*r 1, c*r 0+d*r 1, r 2] := ⟨g0.toLinearIsometryEquiv rfl, rfl⟩
  rw [← hg]
  --> ⊢ Sy ⇑g
  let G : Config 12 ≃L[ℝ] Config 12 := .piCongrRight fun _ => g.toContinuousLinearEquiv
  have D (u : Wf) (w x) : pd w (fun x => u (g ∘ x)) x = pd (g ∘ w) u (g ∘ x) := congrArg (· w) (G.comp_right_fderiv (f:=u) (x:=x))
  have u0 : g (unit 0) = a • unit 0+c • unit 1 := by ext k; /-> k : Fin 3  ⊢ (g (unit 0)).ofLp k = (a • unit 0 + c • unit 1).ofLp k -/ fin_cases k <;> simp [hg, unit]
  have u1 : g (unit 1) = b • unit 0+d • unit 1 := by ext k; /-> k : Fin 3  ⊢ (g (unit 1)).ofLp k = (b • unit 0 + d • unit 1).ofLp k -/ fin_cases k <;> simp [hg, unit]
  have u2 : g (unit 2) = unit 2 := by ext k; /-> k : Fin 3  ⊢ (g (unit 2)).ofLp k = (unit 2).ofLp k -/ fin_cases k <;> simp [hg, unit]
  refine ⟨fun T => ⟨T.smooth.comp G.contDiff, T.compact.comp_homeomorph G.toHomeomorph⟩,
    fun u => (volume_preserving_pi fun _ : Fin 12 => g.measurePreserving).integral_comp G.toHomeomorph.measurableEmbedding u, fun u v x i => ?_, fun u x => ?_, fun x => ?_⟩
  --> u v : Config 12 → ℝ;  x : Config 12;  i : Fin 12
  --> ⊢ ∑ k, pd (unitOf i k) (fun x => u (⇑g ∘ x)) x * pd (unitOf i k) (fun x => v (⇑g ∘ x)) x = ∑ k, pd (unitOf i k) u (⇑g ∘ x) * pd (unitOf i k) v (⇑g ∘ x)
  · have e (k) : g ∘ unitOf i k = Pi.single i (g (unit k)) := by funext j; /-> j : Fin 12  ⊢ (⇑g ∘ unitOf i k) j = Pi.single i (g (unit k)) j -/ by_cases h : j=i <;> simp [unitOf, h]
    simp only [D, e, Fin.sum_univ_three, u0, u1, u2]
    simp only [pd, unitOf, Pi.single_add, Pi.single_smul, map_add, map_smul, smul_eq_mul]
    have K (p q r s : ℝ) : (a*p+c*q)*(a*r+c*s)+(b*p+d*q)*(b*r+d*s)=p*r+q*s := by linear_combination p*r*h4+q*s*h5+(p*s+q*r)*h6
    rw [K]
  --> u : Config 12 → ℝ;  x : Fin 12 → Space
  --> ⊢ pd (fun x => unit 2) (fun x => u (⇑g ∘ x)) x = pd (fun x => unit 2) u (⇑g ∘ x)
  · rw [D]; congr 1; funext _; /-> x✝ : Fin 12  ⊢ (⇑g ∘ fun x => unit 2) x✝ = unit 2 -/ exact u2
  --> x : Fin 12 → Space  ⊢ MM.potential (⇑g ∘ x) = MM.potential x
  · have e (y) (z : ℝ) : ‖g y-!₂[0,0,z]‖=‖y-!₂[0,0,z]‖ := by rw [← g.norm_map (y-_), map_sub]; /-> ⊢ ‖g y - !₂[0, 0, z]‖ = ‖g y - g !₂[0, 0, z]‖ -/ simp [hg]
    simp only [molecule, coulomb, nuclei, List.map, Function.comp, e, ← map_sub, g.norm_map]
lemma sy_rot (θ) : Sy (rotateAboutZ θ) := by
  have := Real.sin_sq_add_cos_sq θ
  --> this : Real.sin θ ^ 2 + Real.cos θ ^ 2 = 1
  unfold rotateAboutZ
  --> ⊢ Sy fun r => !₂[Real.cos θ * r.ofLp 0 - Real.sin θ * r.ofLp 1, Real.sin θ * r.ofLp 0 + Real.cos θ * r.ofLp 1, r.ofLp 2]
  simpa only [neg_mul, ← sub_eq_add_neg] using sy_of (Real.cos θ) (-Real.sin θ) (Real.sin θ) (Real.cos θ) (by linarith) (by linarith) (by ring) (by linarith) (by linarith) (by ring)
def mir (r : Space) : Space := !₂[r 0, -r 1, r 2]
lemma sy_mir : Sy mir := by unfold mir; /-> ⊢ Sy fun r => !₂[r.ofLp 0, -r.ofLp 1, r.ofLp 2] -/ simpa using sy_of 1 0 0 (-1)
lemma EB.comp {u g} (a : EB u) (s : Sy g) : EB fun n x => u n (g ∘ x) :=
  ⟨fun n => s.t (a.t n), a.b.imp fun C h n => le_trans (by rw [← s.i (ndn (u n))]; simp only [ndn, sq, s.k]; rfl) (h n)⟩
lemma Sy.avg {g} (s : Sy g) {ψ u : Wf} (a : Test ψ) (b : Test u) (h : ∀ x, ψ (g ∘ x)=ψ x) (E) : qe E ψ (fun x => u x+u (g ∘ x)) = 2*qe E ψ u := by
  have k : qe E (fun x => ψ (g ∘ x)) (fun x => u (g ∘ x)) = qe E ψ u := by
    unfold qe form; congr 1
    --> ⊢ ∫ (x : Config 12), ∑ i, ∑ k, pd (unitOf i k) (fun x => ψ (g ∘ x)) x * pd (unitOf i k) (fun x => u (g ∘ x)) x / (2 * MM.mass i) + MM.potential x * ((fun x => ψ (g ∘ x)) x * (fun x => u (g ∘ x)) x) = ∫ (x : Config 12), ∑ i, ∑ k, pd (unitOf i k) ψ x * pd (unitOf i k) u x / (2 * MM.mass i) + MM.potential x * (ψ x * u x)
    · symm; rw [← s.i]; /-> ⊢ ∫ (x : Config 12), ∑ i, ∑ k, pd (unitOf i k) ψ (g ∘ x) * pd (unitOf i k) u (g ∘ x) / (2 * MM.mass i) + MM.potential (g ∘ x) * (ψ (g ∘ x) * u (g ∘ x)) = … -/ simp only [← sum_div, s.k, s.v]
    --> ⊢ E * ∫ (x : Config 12), (fun x => ψ (g ∘ x)) x * (fun x => u (g ∘ x)) x = E * ∫ (x : Config 12), ψ x * u x
    · rw [s.i fun x => ψ x*u x]
  have := qe_a E 1 b (s.t b) a
  --> this : (qe E ψ fun x => 1 * u x + u (g ∘ x)) = 1 * qe E ψ u + qe E ψ fun x => u (g ∘ x)
  simp only [h, one_mul] at k this; /-> k : (qe E (fun x => ψ x) fun x => u (g ∘ x)) = qe E ψ u;  this : (qe E ψ fun x => u x + u (g ∘ x)) = qe E ψ u + qe E ψ fun x => u (g ∘ x) -/ linarith
def Rt (θ : ℝ) (x : Config 12) : Config 12 := rotateAboutZ θ ∘ x
lemma Rt_Rt (a b x) : Rt a (Rt b x) = Rt (a+b) x := by
  ext i k; /-> i : Fin 12;  k : Fin 3  ⊢ (Rt a (Rt b x) i).ofLp k = (Rt (a + b) x i).ofLp k -/ fin_cases k <;> simp [Rt, rotateAboutZ, Real.cos_add, Real.sin_add] <;> ring
lemma Rt_0 (x) : Rt 0 x = x := by ext i k; /-> i : Fin 12;  k : Fin 3  ⊢ (Rt 0 x i).ofLp k = (x i).ofLp k -/ fin_cases k <;> simp [Rt, rotateAboutZ]
lemma axm {m} {u : Wf} (h : HasAxialMomentum m u) (a t x) : u (Rt (a+t) x)+u (Rt (a-t) x)=2*Real.cos (m*t)*u (Rt a x) := by
  simpa only [← Rt.eq_1, Rt_Rt, add_comm _ a, sub_eq_add_neg] using h t (Rt a x)
lemma ax_0 {u : Wf} (T : Test u) (h : HasAxialMomentum 0 u) (t x) : u (Rt t x)=u x := by
  have k (n : ℕ) : u (Rt (n*t) x) = u x+n*(u (Rt t x)-u x) := by
    induction n using Nat.twoStepInduction with
    --> ⊢ u (Rt (↑0 * t) x) = u x + ↑0 * (u (Rt t x) - u x)
    | zero => simp [Rt_0]
    --> ⊢ u (Rt (↑1 * t) x) = u x + ↑1 * (u (Rt t x) - u x)
    | one => simp
    | more n a b =>
      --> a : u (Rt (↑n * t) x) = u x + ↑n * (u (Rt t x) - u x)
      --> b : u (Rt (↑(n + 1) * t) x) = u x + ↑(n + 1) * (u (Rt t x) - u x)
      --> ⊢ u (Rt (↑(n + 2) * t) x) = u x + ↑(n + 2) * (u (Rt t x) - u x)
      have := axm h ((n+1)*t) t x
      --> this : u (Rt ((↑n + 1) * t + t) x) + u (Rt ((↑n + 1) * t - t) x) = 2 * Real.cos (↑0 * t) * u (Rt ((↑n + 1) * t) x)
      rw [show (n+1)*t+t=(n+2)*t by ring, show (n+1)*t-t=n*t by ring] at this
      --> this : u (Rt ((↑n + 2) * t) x) + u (Rt (↑n * t) x) = 2 * Real.cos (↑0 * t) * u (Rt ((↑n + 1) * t) x)
      simp at this b ⊢; /-> this : u (Rt ((↑n + 2) * t) x) + u (Rt (↑n * t) x) = 2 * u (Rt ((↑n + 1) * t) x);  b : u (Rt ((↑n + 1) * t) x) = u x + (↑n + 1) * (u (Rt t x) - u x)  ⊢ u (Rt ((↑n + 2) * t) x) = u x + (↑n + 2) * (u (Rt t x) - u x) -/ linarith
  obtain ⟨C,c⟩ := T.compact.exists_bound_of_continuous T.smooth.continuous
  --> C : ℝ;  c : ∀ (x : Config 12), ‖u x‖ ≤ C
  by_contra e
  --> e : ¬u (Rt t x) = u x  ⊢ False
  obtain ⟨n,hn⟩ := exists_lt_nsmul (abs_pos.2 (sub_ne_zero.2 e)) (C+C)
  --> n : ℕ;  hn : C + C < n • |u (Rt t x) - u x|
  have := norm_sub_le_of_le (c (Rt (n*t) x)) (c x)
  --> this : ‖u (Rt (↑n * t) x) - u x‖ ≤ C + C
  simp [k] at this hn; /-> this : ↑n * |u (Rt t x) - u x| ≤ C + C;  hn : C + C < ↑n * |u (Rt t x) - u x| -/ linarith
lemma ax_pi {u : Wf} (h : HasAxialMomentum 1 u) (t x) : u (Rt (t+Real.pi) x) = -u (Rt t x) := by
  have := axm h (t+Real.pi/2) (Real.pi/2) x
  --> this : u (Rt (t + Real.pi / 2 + Real.pi / 2) x) + u (Rt (t + Real.pi / 2 - Real.pi / 2) x) = 2 * Real.cos (↑1 * (Real.pi / 2)) * u (Rt (t + Real.pi / 2) x)
  simp [add_assoc] at this; /-> this : u (Rt (t + Real.pi) x) + u (Rt t x) = 0 -/ linarith
lemma ax_1 {u : Wf} (h : HasAxialMomentum 1 u) (t x) : u (Rt t x) = Real.cos t*u x+Real.sin t*u (Rt (Real.pi/2) x) := by
  have a := axm h 0 t x; have b := axm h (Real.pi/2) (Real.pi/2-t) x
  --> a : u (Rt (0 + t) x) + u (Rt (0 - t) x) = 2 * Real.cos (↑1 * t) * u (Rt 0 x)
  --> b : u (Rt (Real.pi / 2 + (Real.pi / 2 - t)) x) + u (Rt (Real.pi / 2 - (Real.pi / 2 - t)) x) = 2 * Real.cos (↑1 * (Real.pi / 2 - t)) * u (Rt (Real.pi / 2) x)
  rw [show Real.pi/2+(Real.pi/2-t) = -t+Real.pi by ring, ax_pi h] at b
  --> b : -u (Rt (-t) x) + … = …
  simp [Rt_0, Real.cos_pi_div_two_sub] at a b; /-> a : u (Rt t x) + u (Rt (-t) x) = 2 * Real.cos t * u x;  b : -u (Rt (-t) x) + u (Rt t x) = 2 * Real.sin t * u (Rt (Real.pi / 2) x) -/ linarith
def PS (u : Wf) := Pauli 6 u ∧ PureSpin 6 u
lemma PS.mul {u F : Wf} (h : PS u) (s : ∀ (σ : Equiv.Perm (Fin 12)) x, F (x ∘ σ)=F x) : PS fun x => F x*u x :=
  ⟨fun i j a b x => by simp only [s, h.1 i j a b x, mul_neg], fun j a x => by simp only [s, ← mul_sum, ← h.2 j a x]⟩
lemma PS.avg {u : Wf} (h : PS u) (g : Space → Space) : PS fun x => u x+u (g ∘ x) :=
  ⟨fun i j a b x => by simp only [← Function.comp_assoc, h.1 i j a b _, neg_add], fun j a x => by simp only [← Function.comp_assoc, sum_add_distrib, ← h.2 j a _]⟩
lemma null_prod {ψ} (M : MinS before ψ) {F : Wf} {v : ℕ → Wf} (e : EB fun n x => F x*v n x) (p : ∀ n, PS fun x => F x*v n x)
    (a : HasAxialMomentum 1 F) (b : ∀ n, HasAxialMomentum 1 (v n)) : Tendsto (fun n => qe before.groundEnergy (ψ n) fun x => F x*v n x) atTop (𝓝 0) := by
  have s := sy_rot (Real.pi/2)
  --> s : Sy (rotateAboutZ (Real.pi / 2))
  have e2 := e.add (e.comp s)
  --> e2 : EB fun n x => F x * v n x + F (rotateAboutZ (Real.pi / 2) ∘ x) * v n (rotateAboutZ (Real.pi / 2) ∘ x)
  have I (n t x) : F (Rt t x)*v n (Rt t x)+F (Rt (Real.pi/2) (Rt t x))*v n (Rt (Real.pi/2) (Rt t x)) = F x*v n x+F (Rt (Real.pi/2) x)*v n (Rt (Real.pi/2) x) := by
    rw [Rt_Rt, add_comm _ t, ax_1 a t, ax_1 (b n) t, ax_1 a (t+_), ax_1 (b n) (t+_), Real.cos_add_pi_div_two, Real.sin_add_pi_div_two]
    --> ⊢ (Real.cos t * F x + Real.sin t * F (Rt (Real.pi / 2) x)) * (Real.cos t * v n x + Real.sin t * v n (Rt (Real.pi / 2) x)) + (-Real.sin t * F x + Real.cos t * F (Rt (Real.pi / 2) x)) * (-Real.sin t * v n x + Real.cos t * v n (Rt (Real.pi / 2) x)) = …
    linear_combination (F x*v n x+F (Rt (Real.pi/2) x)*v n (Rt (Real.pi/2) x))*Real.sin_sq_add_cos_sq t
  have m1 (t x) : mir ∘ Rt t x = Rt (-t) (mir ∘ x) := by ext i k; /-> i : Fin 12;  k : Fin 3  ⊢ ((mir ∘ Rt t x) i).ofLp k = (Rt (-t) (mir ∘ x) i).ofLp k -/ fin_cases k <;> simp [Rt, rotateAboutZ, mir] <;> ring
  have m2 (x : Config 12) : mir ∘ mir ∘ x = x := by ext i k; /-> i : Fin 12;  k : Fin 3  ⊢ ((mir ∘ mir ∘ x) i).ofLp k = (x i).ofLp k -/ fin_cases k <;> simp [mir]
  have := M.null _ (e2.add (e2.comp sy_mir)) fun n => ⟨(((p n).avg _).avg mir).1, (((p n).avg _).avg mir).2, fun t x => by
    --> n : ℕ;  t : ℝ;  x : Fin 12 → Space  ⊢ (long)
    simp only [← Rt.eq_1, m1, I]; simp; ring, (show HasSign mir 1 _ from fun x => by simp only [m2]; /-> n : ℕ;  x : Fin 12 → Space  ⊢ (long) -/ ring)⟩
  --> this : Tendsto (fun n => qe before.groundEnergy (ψ n) fun x => F x * v n x + F (rotateAboutZ (Real.pi / 2) ∘ x) * v n (rotateAboutZ (Real.pi / 2) ∘ x) + (F (mir ∘ x) * v n (mir ∘ x) + F (rotateAboutZ (Real.pi / 2) ∘ mir ∘ x) * v n (rotateAboutZ (Real.pi / 2) ∘ mir ∘ x))) atTop (𝓝 0)
  refine (zero_div (4:ℝ) ▸ this.div_const 4).congr fun n => ?_
  --> n : ℕ
  --> ⊢ (qe before.groundEnergy (ψ n) fun x => F x * v n x + F (rotateAboutZ (Real.pi / 2) ∘ x) * v n (rotateAboutZ (Real.pi / 2) ∘ x) + (F (mir ∘ x) * v n (mir ∘ x) + F (rotateAboutZ (Real.pi / 2) ∘ mir ∘ x) * v n (rotateAboutZ (Real.pi / 2) ∘ mir ∘ x))) / 4 = …
  have A := (M.st n).2.2.1.2.2
  --> A : HasAxialMomentum 0 (ψ n) ∧ HasSign (fun r => !₂[r.ofLp 0, -r.ofLp 1, r.ofLp 2]) 1 (ψ n)
  rw [sy_mir.avg (M.eb.t n) (e2.t n) (fun x => (A.2 x).trans (one_mul _)), s.avg (M.eb.t n) (e.t n) (ax_0 (M.eb.t n) A.1 _)]; /-> ⊢ 2 * (2 * …) / 4 = qe before.groundEnergy (ψ n) fun x => F x * v n x -/ ring
lemma pz0 {ψ φ : Wf} (T : Test ψ) (a : HasAxialMomentum 0 ψ) (b : HasAxialMomentum 1 φ) : ∫ x, φ x*pd (fun _ => unit 2) ψ x = 0 := by
  have := (sy_rot (0+Real.pi)).i fun x => φ x*pd (fun _ => unit 2) ψ x
  --> this : ∫ (x : Config 12), φ (rotateAboutZ (0 + Real.pi) ∘ x) * pd (fun x => unit 2) ψ (rotateAboutZ (0 + Real.pi) ∘ x) = ∫ (x : Config 12), φ x * pd (fun x => unit 2) ψ x
  simp only [← (sy_rot _).z] at this
  --> this : ∫ (x : Config 12), φ (rotateAboutZ (0 + Real.pi) ∘ x) * pd (fun x => unit 2) (fun x => ψ (rotateAboutZ (0 + Real.pi) ∘ x)) x = …
  simp only [← Rt.eq_1, ax_0 T a, ax_pi b, Rt_0, neg_mul, integral_neg] at this; /-> this : -∫ (a : Config 12), φ a * pd (fun x => unit 2) (fun x => ψ x) a = … -/ linarith
end X
end
end

-- Module TB
section
noncomputable section
namespace X
open QM Finset Filter Topology
def CX (k : Fin 3) (x : Config 12) := ∑ i, x i k
@[fun_prop] lemma CX_s (k) : ContDiff ℝ (⊤:ℕ∞) (CX k) := by unfold CX; /-> ⊢ ContDiff ℝ ↑⊤ fun x => ∑ i, (x i).ofLp k -/ fun_prop
@[fun_prop] lemma CX_d (k) : Differentiable ℝ (CX k) := by unfold CX; /-> ⊢ Differentiable ℝ fun x => ∑ i, (x i).ofLp k -/ fun_prop
lemma pd_CX (i l k x) : pd (unitOf i l) (CX k) x = if k=l then 1 else 0 := by
  unfold CX; simp (disch := intros; fun_prop) only [pd_sum, pd_coordOf]; /-> ⊢ (∑ x, if x = i ∧ k = l then 1 else 0) = if k = l then 1 else 0 -/ simp [ite_and]
lemma CX_r0 (t x) : CX 0 (Rt t x) = Real.cos t*CX 0 x-Real.sin t*CX 1 x := by simp [CX, Rt, rotateAboutZ, mul_sum]
lemma CX_r1 (t x) : CX 1 (Rt t x) = Real.sin t*CX 0 x+Real.cos t*CX 1 x := by simp [CX, Rt, rotateAboutZ, mul_sum, sum_add_distrib]
def hh (t : ℝ) (x : Config 12) := (√(1+|t| *(CX 0 x*CX 0 x+CX 1 x*CX 1 x)))⁻¹
lemma hpos (t a b : ℝ) : 0<1+|t| *(a*a+b*b) := by simp only [← sq]; /-> ⊢ 0 < 1 + |t| * (a ^ 2 + b ^ 2) -/ positivity
@[fun_prop] lemma hh_s (t) : ContDiff ℝ (⊤:ℕ∞) (hh t) := (ContDiff.sqrt (by fun_prop) fun _ => (hpos ..).ne').inv fun _ => (Real.sqrt_pos.2 (hpos ..)).ne'
@[fun_prop] lemma hh_d (t) : Differentiable ℝ (hh t) := (hh_s t).differentiable (by simp)
lemma hh_r (t θ x) : hh t (Rt θ x) = hh t x := by
  simp only [hh, CX_r0, CX_r1]; congr 4; /-> ⊢ (Real.cos θ * CX 0 x - Real.sin θ * CX 1 x) * (Real.cos θ * CX 0 x - Real.sin θ * CX 1 x) + (Real.sin θ * CX 0 x + Real.cos θ * CX 1 x) * (Real.sin θ * CX 0 x + Real.cos θ * CX 1 x) = CX 0 x * CX 0 x + CX 1 x * CX 1 x -/ linear_combination (CX 0 x^2+CX 1 x^2)*Real.sin_sq_add_cos_sq θ
def Fk (t : ℝ) (k : Fin 3) (x : Config 12) := CX k x*hh t x
@[fun_prop] lemma Fk_s (t k) : ContDiff ℝ (⊤:ℕ∞) (Fk t k) := by unfold Fk; /-> ⊢ ContDiff ℝ ↑⊤ fun x => CX k x * hh t x -/ fun_prop
@[fun_prop] lemma Fk_d (t k) : Differentiable ℝ (Fk t k) := by unfold Fk; /-> ⊢ Differentiable ℝ fun x => CX k x * hh t x -/ fun_prop
def e2 (l : Fin 3) : ℝ := if l=2 then 0 else 1
lemma pd_hh (t i l x) : pd (unitOf i l) (hh t) x = -|t| *e2 l*Fk t l x*hh t x^2 := by
  have p := hpos t (CX 0 x) (CX 1 x)
  --> p : 0 < 1 + |t| * (CX 0 x * CX 0 x + CX 1 x * CX 1 x)
  have := pd_comp (v:=unitOf i l) (x:=x) (f:=fun x => 1+|t| *(CX 0 x*CX 0 x+CX 1 x*CX 1 x)) ((Real.hasDerivAt_sqrt p.ne').inv (Real.sqrt_pos.2 p).ne') (by fun_prop)
  --> this : pd (unitOf i l) (fun y => (fun x => √x)⁻¹ (1 + |t| * (CX 0 y * CX 0 y + CX 1 y * CX 1 y))) x = -(1 / (2 * √(1 + |t| * (CX 0 x * CX 0 x + CX 1 x * CX 1 x)))) / √(1 + |t| * (CX 0 x * CX 0 x + CX 1 x * CX 1 x)) ^ 2 * pd (unitOf i l) (fun x => 1 + |t| * (CX 0 x * CX 0 x + CX 1 x * CX 1 x)) x
  refine this.trans ?_
  --> ⊢ -(1 / (2 * √(1 + |t| * (CX 0 x * CX 0 x + CX 1 x * CX 1 x)))) / √(1 + |t| * (CX 0 x * CX 0 x + CX 1 x * CX 1 x)) ^ 2 * pd (unitOf i l) (fun x => 1 + |t| * (CX 0 x * CX 0 x + CX 1 x * CX 1 x)) x = -|t| * e2 l * Fk t l x * hh t x ^ 2
  simp (disch := fun_prop) only [pd_add, pd_mul, pd_const, pd_CX, Fk, hh]
  --> ⊢ … * (0 + (0 * (CX 0 x * CX 0 x + CX 1 x * CX 1 x) + |t| * (((if 0 = l then 1 else 0) * CX 0 x + CX 0 x * if 0 = l then 1 else 0) + ((if 1 = l then 1 else 0) * CX 1 x + CX 1 x * if 1 = l then 1 else 0)))) = -|t| * e2 l * (CX l x * (√(1 + …))⁻¹) * (√(1 + |t| * (CX 0 x * CX 0 x + CX 1 x * CX 1 x)))⁻¹ ^ 2
  generalize √_ = s
  --> s : ℝ  ⊢ -(1 / (2 * s)) / s ^ 2 * … = -|t| * e2 l * (CX l x * s⁻¹) * s⁻¹ ^ 2
  fin_cases l <;> simp [e2] <;> ring
def dF (t : ℝ) (k l : Fin 3) (x : Config 12) := hh t x*((if k=l then 1 else 0)-|t| *e2 l*Fk t k x*Fk t l x)
@[fun_prop] lemma dF_s (t k l) : ContDiff ℝ (⊤:ℕ∞) (dF t k l) := by unfold dF; generalize (if k=l then (1:ℝ) else 0) = c; /-> c : ℝ  ⊢ ContDiff ℝ ↑⊤ fun x => hh t x * (c - |t| * e2 l * Fk t k x * Fk t l x) -/ fun_prop
lemma pd_Fk (t k i l x) : pd (unitOf i l) (Fk t k) x = dF t k l x := by
  refine (pd_mul (CX_d k x) (hh_d t x)).trans ?_
  --> ⊢ pd (unitOf i l) (CX k) x * hh t x + CX k x * pd (unitOf i l) (hh t) x = dF t k l x
  simp only [pd_CX, pd_hh, dF, Fk]; /-> ⊢ (if k = l then 1 else 0) * hh t x + CX k x * (-|t| * e2 l * (CX l x * hh t x) * hh t x ^ 2) = hh t x * ((if k = l then 1 else 0) - |t| * e2 l * (CX k x * hh t x) * (CX l x * hh t x)) -/ ring
lemma hh_id (t x) : 0 ≤ hh t x ∧ hh t x ≤ 1 ∧ hh t x^2+|t| *Fk t 0 x^2+|t| *Fk t 1 x^2=1 := by
  have p := hpos t (CX 0 x) (CX 1 x)
  --> p : 0 < 1 + |t| * (CX 0 x * CX 0 x + CX 1 x * CX 1 x)
  have : hh t x^2*_=1 := (congrArg (· * _) (by rw [hh, inv_pow, Real.sq_sqrt p.le])).trans (inv_mul_cancel₀ p.ne')
  --> this : hh t x ^ 2 * (1 + |t| * (CX 0 x * CX 0 x + CX 1 x * CX 1 x)) = 1
  have e : hh t x^2+|t| *Fk t 0 x^2+|t| *Fk t 1 x^2=1 := by unfold Fk; /-> ⊢ hh t x ^ 2 + |t| * (CX 0 x * hh t x) ^ 2 + |t| * (CX 1 x * hh t x) ^ 2 = 1 -/ linarith
  exact ⟨by unfold hh; positivity, by nlinarith only [e, (by positivity : 0 ≤ |t| *Fk t 0 x^2+|t| *Fk t 1 x^2)], e⟩
def lF (t : ℝ) (k : Fin 3) (x : Config 12) := -|t| *Fk t k x*(hh t x^2*(1+3*hh t x^2))
lemma k2 : ∀ {k : Fin 3}, k≠2 → k=0 ∨ k=1 := by decide
lemma lap_F (t) {k} (hk : k≠2) (i x) : ∑ l, pd (unitOf i l) (dF t k l) x = lF t k x := by
  have e (c d : ℝ) (l) : pd (unitOf i l) (fun x => hh t x*(c-d*Fk t k x*Fk t l x)) x = -|t| *e2 l*Fk t l x*hh t x^2*(c-d*Fk t k x*Fk t l x)-hh t x*d*(dF t k l x*Fk t l x+Fk t k x*dF t l l x) := by
    simp (disch := fun_prop) only [pd_sub, pd_mul, pd_const, pd_Fk, pd_hh]; /-> ⊢ … + hh t x * (0 - ((0 * Fk t k x + d * dF t k l x) * Fk t l x + d * Fk t k x * dF t l l x)) = -|t| * e2 l * Fk t l x * hh t x ^ 2 * (c - d * Fk t k x * Fk t l x) - … -/ ring
  unfold dF; simp only [e]
  --> ⊢ ∑ x_1, (-|t| * e2 x_1 * Fk t x_1 x * hh t x ^ 2 * ((if k = x_1 then 1 else 0) - |t| * e2 x_1 * Fk t k x * Fk t x_1 x) - hh t x * (|t| * e2 x_1) * (dF t k x_1 x * Fk t x_1 x + Fk t k x * dF t x_1 x_1 x)) = lF t k x
  rcases k2 hk with rfl|rfl <;> simp [Fin.sum_univ_three, e2, dF, lF]
  --> hk : 0 ≠ 2
  --> e : ∀ (c d : ℝ) (l : Fin 3), pd (unitOf i l) (fun x => hh t x * (c - d * Fk t 0 x * Fk t l x)) x = -|t| * e2 l * Fk t l x * hh t x ^ 2 * (c - d * Fk t 0 x * Fk t l x) - hh t x * d * (dF t 0 l x * Fk t l x + Fk t 0 x * dF t l l x)
  --> ⊢ (long)
  · linear_combination 3*|t| *Fk t 0 x*hh t x^2*(hh_id t x).2.2
  --> hk : 1 ≠ 2
  --> e : ∀ (c d : ℝ) (l : Fin 3), pd (unitOf i l) (fun x => hh t x * (c - d * Fk t 1 x * Fk t l x)) x = -|t| * e2 l * Fk t l x * hh t x ^ 2 * (c - d * Fk t 1 x * Fk t l x) - hh t x * d * (dF t 1 l x * Fk t l x + Fk t 1 x * dF t l l x)
  --> ⊢ (long)
  · linear_combination 3*|t| *Fk t 1 x*hh t x^2*(hh_id t x).2.2
lemma F_bd (t) {k} (hk : k≠2) (x) : ∃ c, 0 ≤ c ∧ hh t x^2+|t| *Fk t k x^2+c=1 := by
  have := (hh_id t x).2.2
  --> this : hh t x ^ 2 + |t| * Fk t 0 x ^ 2 + |t| * Fk t 1 x ^ 2 = 1
  rcases k2 hk with rfl|rfl
  --> hk : 0 ≠ 2  ⊢ ∃ c, 0 ≤ c ∧ hh t x ^ 2 + |t| * Fk t 0 x ^ 2 + c = 1
  exacts [⟨_, by positivity, this⟩, ⟨|t| *Fk t 0 x^2, by positivity, by linarith⟩]
lemma dF_sum (t) {k} (hk : k≠2) (x) : ∑ l, dF t k l x^2 = hh t x^2*(1-|t| *Fk t k x^2*(1+hh t x^2)) := by
  rcases k2 hk with rfl|rfl <;> simp [Fin.sum_univ_three, e2, dF]
  --> hk : 0 ≠ 2
  --> ⊢ (hh t x * (1 - |t| * Fk t 0 x * Fk t 0 x)) ^ 2 + (hh t x * (|t| * Fk t 0 x * Fk t 1 x)) ^ 2 = hh t x ^ 2 * (1 - |t| * Fk t 0 x ^ 2 * (1 + hh t x ^ 2))
  · linear_combination |t| *Fk t 0 x^2*hh t x^2*(hh_id t x).2.2
  --> hk : 1 ≠ 2
  --> ⊢ (hh t x * (|t| * Fk t 1 x * Fk t 0 x)) ^ 2 + (hh t x * (1 - |t| * Fk t 1 x * Fk t 1 x)) ^ 2 = hh t x ^ 2 * (1 - |t| * Fk t 1 x ^ 2 * (1 + hh t x ^ 2))
  · linear_combination |t| *Fk t 1 x^2*hh t x^2*(hh_id t x).2.2
lemma dF_le (t) {k} (hk : k≠2) (x) : ∑ l, dF t k l x^2 ≤ 1 := by
  rw [dF_sum t hk]
  --> ⊢ hh t x ^ 2 * (1 - |t| * Fk t k x ^ 2 * (1 + hh t x ^ 2)) ≤ 1
  exact (mul_le_of_le_one_right (sq_nonneg _) (sub_le_self _ (by positivity))).trans (pow_le_one₀ (hh_id t x).1 (hh_id t x).2.1)
lemma dF_near (t) {k} (hk : k≠2) (x) : ∑ l, (dF t k l x-if k=l then 1 else 0)^2 ≤ 4*|t| *(Fk t 0 x^2+Fk t 1 x^2) := by
  obtain ⟨a,b,c⟩ := hh_id t x; obtain ⟨d,p,q⟩ := F_bd t hk x
  --> a : 0 ≤ hh t x;  b : hh t x ≤ 1;  c : hh t x ^ 2 + |t| * Fk t 0 x ^ 2 + |t| * Fk t 1 x ^ 2 = 1;  d : ℝ
  --> p : 0 ≤ d;  q : hh t x ^ 2 + |t| * Fk t k x ^ 2 + d = 1
  have : ∑ l, (dF t k l x-if k=l then 1 else 0)^2 = ∑ l, dF t k l x^2-2*dF t k k x+1 := by simp [sub_sq, sum_add_distrib]
  rw [this]
  --> ⊢ ∑ l, dF t k l x ^ 2 - 2 * dF t k k x + 1 ≤ 4 * |t| * (Fk t 0 x ^ 2 + Fk t 1 x ^ 2)
  have : dF t k k x = hh t x*(1-|t| *Fk t k x^2) := by simp only [dF, e2, hk, if_true, if_false]; /-> ⊢ hh t x * (1 - |t| * 1 * Fk t k x * Fk t k x) = hh t x * (1 - |t| * Fk t k x ^ 2) -/ ring
  linarith [dF_le t hk x, mul_le_mul_of_nonneg_right b a, mul_le_mul_of_nonneg_right b (by positivity : 0 ≤ |t| *Fk t k x^2)]
lemma lF_le (t) {k} (hk : k≠2) (x) : lF t k x^2 ≤ 16*|t| := by
  obtain ⟨a,b,c⟩ := hh_id t x; obtain ⟨d,p,q⟩ := F_bd t hk x
  --> a : 0 ≤ hh t x;  b : hh t x ≤ 1;  c : hh t x ^ 2 + |t| * Fk t 0 x ^ 2 + |t| * Fk t 1 x ^ 2 = 1;  d : ℝ
  --> p : 0 ≤ d;  q : hh t x ^ 2 + |t| * Fk t k x ^ 2 + d = 1
  have : |t| *Fk t k x^2 ≤ 1 := by linarith [sq_nonneg (hh t x)]
  calc _ = |t| *(|t| *Fk t k x^2)*(hh t x^2*(1+3*hh t x^2))^2 := by unfold lF; /-> ⊢ (-|t| * Fk t k x * (hh t x ^ 2 * (1 + 3 * hh t x ^ 2))) ^ 2 = … -/ ring
    _ ≤ |t| *1*(1^2*(1+3*1^2))^2 := by gcongr
    _ = _ := by ring
lemma F_mu {t} (h : 0<t) {k} (hk : k≠2) : Mu (Fk t k) := ⟨Fk_s t k, 12+1/|t|, fun x => by
  --> ⊢ ndn (Fk t k) x ≤ 12 + 1 / |t|
  obtain ⟨d,p,q⟩ := F_bd t hk x
  --> d : ℝ;  p : 0 ≤ d;  q : hh t x ^ 2 + |t| * Fk t k x ^ 2 + d = 1
  refine add_le_add (by simp [pd_Fk, dF_le t hk]) ?_
  --> ⊢ Fk t k x ^ 2 ≤ 1 / |t|
  rw [le_div_iff₀ (by positivity)]; /-> ⊢ Fk t k x ^ 2 * |t| ≤ 1 -/ linarith [sq_nonneg (hh t x)]⟩
lemma F_ax (t) {k} (hk : k≠2) : HasAxialMomentum 1 (Fk t k) := fun θ x => by
  --> ⊢ Fk t k (rotateAboutZ θ ∘ x) + Fk t k (rotateAboutZ (-θ) ∘ x) = 2 * Real.cos (↑1 * θ) * Fk t k x
  rcases k2 hk with rfl|rfl <;> simp [← Rt.eq_1, Fk, hh_r, CX_r0, CX_r1] <;> ring
lemma F_p (t k) (σ : Equiv.Perm (Fin 12)) (x) : Fk t k (x ∘ σ)=Fk t k x := by
  have e (k) : CX k (x ∘ σ)=CX k x := Equiv.sum_comp σ fun i => x i k
  simp only [Fk, hh, e]
lemma comm_id {F u v : Wf} (s : ContDiff ℝ (⊤:ℕ∞) F) (a : Test u) (b : Test v) (E) :
    qe E (fun x => F x*u x) v-qe E u (fun x => F x*v x) = ∫ x, ∑ i, ∑ l, pd (unitOf i l) F x*(u x*pd (unitOf i l) v x-v x*pd (unitOf i l) u x)/2 := by
  have I {u v : Wf} (_ : Test u) (_ : Test v) : Integrable fun x => ∑ i, ∑ k, pd (unitOf i k) u x*pd (unitOf i k) v x/(2*1)+MM.potential x*(u x*v x) := by
    have := MW; generalize MM.potential = V at *; /-> V : (Fin 12 → Space) → ℝ;  this : Weight V  ⊢ Integrable (fun x => ∑ i, ∑ k, pd (unitOf i k) u x * pd (unitOf i k) v x / (2 * 1) + V x * (u x * v x)) volume -/ fun_prop
  have e (x) : F x*u x*v x=u x*(F x*v x) := by ring
  simp only [qe, e, sub_sub_sub_cancel_right]; simp only [form, show ∀ i, MM.mass i=1 from fun _ => rfl]
  --> ⊢ (∫ (x : Config 12), ∑ x_1, ∑ x_2, pd (unitOf x_1 x_2) (fun x => F x * u x) x * pd (unitOf x_1 x_2) v x / (2 * 1) + MM.potential x * (F x * u x * v x)) - ∫ (x : Config 12), ∑ x_1, ∑ x_2, pd (unitOf x_1 x_2) u x * pd (unitOf x_1 x_2) (fun x => F x * v x) x / (2 * 1) + MM.potential x * (u x * (F x * v x)) = …
  rw [← integral_sub (I (tmul s a) b) (I a (tmul s b))]; congr 1; ext x
  --> x : Config 12
  --> ⊢ ∑ i, ∑ k, pd (unitOf i k) (fun x => F x * u x) x * pd (unitOf i k) v x / (2 * 1) + MM.potential x * (F x * u x * v x) - (∑ i, ∑ k, pd (unitOf i k) u x * pd (unitOf i k) (fun x => F x * v x) x / (2 * 1) + …) = …
  simp only [e, add_sub_add_right_eq_sub, ← sum_sub_distrib, pd_mul (s.differentiable (by simp) x) (tdiff a x), pd_mul (s.differentiable (by simp) x) (tdiff b x)]
  --> ⊢ ∑ x_1, ∑ x_2, ((pd (unitOf x_1 x_2) F x * u x + F x * pd (unitOf x_1 x_2) u x) * pd (unitOf x_1 x_2) v x / (2 * 1) - pd (unitOf x_1 x_2) u x * (pd (unitOf x_1 x_2) F x * v x + F x * pd (unitOf x_1 x_2) v x) / (2 * 1)) = …
  exact sum_congr rfl fun _ _ => sum_congr rfl fun _ _ => by ring
lemma trk (t) {k} (hk : k≠2) {ψ : Wf} (T : Test ψ) (N : ∫ x, ψ x^2=1) (E) :
    qe E (fun x => Fk t k x*ψ x) (fun x => Fk t k x*ψ x) ≤ 6+qe E ψ fun x => Fk t k x*(Fk t k x*ψ x) := by
  rw [← sub_le_iff_le_add, comm_id (Fk_s t k) T (tmul (Fk_s t k) T)]
  --> ⊢ ∫ (x : Config 12), ∑ i, ∑ l, pd (unitOf i l) (Fk t k) x * (ψ x * pd (unitOf i l) (fun x => Fk t k x * ψ x) x - Fk t k x * ψ x * pd (unitOf i l) ψ x) / 2 ≤ 6
  have e (i l x) : pd (unitOf i l) (Fk t k) x*(ψ x*pd (unitOf i l) (fun x => Fk t k x*ψ x) x-Fk t k x*ψ x*pd (unitOf i l) ψ x)/2 = dF t k l x^2*(ψ x^2/2) := by
    rw [pd_mul (Fk_d t k x) (tdiff T x), pd_Fk]; /-> ⊢ dF t k l x * (ψ x * (dF t k l x * ψ x + Fk t k x * pd (unitOf i l) ψ x) - …) / 2 = dF t k l x ^ 2 * (ψ x ^ 2 / 2) -/ ring
  simp only [e]
  --> ⊢ ∫ (x : Config 12), ∑ x_1, ∑ x_2, dF t k x_2 x ^ 2 * (ψ x ^ 2 / 2) ≤ 6
  refine (integral_mono_of_nonneg (g:=fun x => 6*ψ x^2) (.of_forall fun x => by positivity) (by fun_prop) (.of_forall fun x => ?_)).trans (by simp [integral_const_mul, N])
  --> x : Config 12  ⊢ ∑ x_1, ∑ x_2, dF t k x_2 x ^ 2 * (ψ x ^ 2 / 2) ≤ (fun x => 6 * ψ x ^ 2) x
  simp [← sum_mul]; /-> ⊢ 12 * ((∑ i, dF t k i x ^ 2) * (ψ x ^ 2 / 2)) ≤ 6 * ψ x ^ 2 -/ nlinarith [dF_le t hk x, sq_nonneg (ψ x)]
lemma cs2 {f g : Wf} (a : Test f) (b : Test g) : (∫ x, f x*g x)^2 ≤ (∫ x, f x^2)*∫ x, g x^2 := cauchy_schwarz (Decays₂.memLp (by fun_prop)) (Decays₂.memLp (by fun_prop))
lemma pk_le (t) {k} (hk : k≠2) {ψ φ : Wf} (a : Test ψ) (b : Test φ) (N : ∫ x, ψ x^2=1) (N' : ∫ x, φ x^2=1) {K} (hK : ∫ x, ndn φ x ≤ K) (E E') :
    (∫ x, φ x*pd (fun _ => unit k) ψ x)^2 ≤ 5/4*(E'-E)^2*(∫ x, (Fk t k x*ψ x)^2)+15*((qe E ψ (fun x => Fk t k x*φ x)-qe E' φ fun x => Fk t k x*ψ x)^2
      +576*|t|+1296*(4*|t| *((∫ x, (Fk t 0 x*ψ x)^2)+∫ x, (Fk t 1 x*ψ x)^2)*K)) := by
  have Tf (k) := tmul (Fk_s t k) a
  --> Tf : ∀ (k : Fin 3), Test fun x => Fk t k x * ψ x
  have Tl : Test fun x => lF t k x*ψ x := tmul (by unfold lF; fun_prop) a
  let c := fun l x => (dF t k l x-if k=l then 1 else 0)*ψ x
  have Tc (l) : Test (c l) := tmul ((dF_s t k l).sub contDiff_const) a
  have Td (l) := tmul (dF_s t k l) (tmul a.smooth b)
  --> Td : ∀ (l : Fin 3), Test fun x => dF t k l x * (ψ x * φ x)
  have C := comm_id (Fk_s t k) a b E
  --> C : (qe E (fun x => Fk t k x * ψ x) φ - qe E ψ fun x => Fk t k x * φ x) = ∫ (x : Config 12), ∑ i, ∑ l, pd (unitOf i l) (Fk t k) x * (ψ x * pd (unitOf i l) φ x - φ x * pd (unitOf i l) ψ x) / 2
  have e (x) : pd (fun _ => unit k) φ x = ∑ i, pd (unitOf i k) φ x := by simp only [pd, unitOf, ← map_sum, univ_sum_single]
  --> e : ∀ (x : Fin 12 → Space), pd (fun x => unit k) φ x = ∑ i, pd (unitOf i k) φ x
  have P (x) : ∑ i, ∑ l, pd (unitOf i l) (Fk t k) x*(ψ x*pd (unitOf i l) φ x-φ x*pd (unitOf i l) ψ x)/2 =
      ψ x*pd (fun _ => unit k) φ x+∑ i, ∑ l, c l x*pd (unitOf i l) φ x+6*(lF t k x*ψ x*φ x)-(∑ i, ∑ l, pd (unitOf i l) (fun x => dF t k l x*(ψ x*φ x)) x)/2 := by
    rw [e, mul_sum, show 6*(lF t k x*ψ x*φ x) = ∑ i : Fin 12, lF t k x*ψ x*φ x/2 by simp; ring, sum_div, ← sum_add_distrib, ← sum_add_distrib, ← sum_sub_distrib]
    --> ⊢ … = ∑ x_1, (ψ x * pd (unitOf x_1 k) φ x + ∑ l, c l x * pd (unitOf x_1 l) φ x + lF t k x * ψ x * φ x / 2 - (∑ l, pd (unitOf x_1 l) (fun x => dF t k l x * (ψ x * φ x)) x) / 2)
    refine sum_congr rfl fun i _ => ?_
    --> i : Fin 12;  x✝ : i ∈ univ
    --> ⊢ … = ψ x * pd (unitOf i k) φ x + ∑ l, c l x * pd (unitOf i l) φ x + lF t k x * ψ x * φ x / 2 - (∑ l, pd (unitOf i l) (fun x => dF t k l x * (ψ x * φ x)) x) / 2
    simp only [← lap_F t hk i, pd_Fk, c, pd_mul ((dF_s t k _).differentiable (by simp) x) (tdiff (tmul a.smooth b) x), pd_mul (tdiff a x) (tdiff b x), sub_mul _ (ite ..), Fin.sum_univ_three]
    rcases k2 hk with rfl|rfl <;> simp <;> ring
  --> P : ∀ (x : Config 12), ∑ i, ∑ l, pd (unitOf i l) (Fk t k) x * (ψ x * pd (unitOf i l) φ x - φ x * pd (unitOf i l) ψ x) / 2 = ψ x * pd (fun x => unit k) φ x + ∑ i, ∑ l, c l x * pd (unitOf i l) φ x + 6 * (lF t k x * ψ x * φ x) - (∑ i, ∑ l, pd (unitOf i l) (fun x => dF t k l x * (ψ x * φ x)) x) / 2
  have G (c d : Fin 3 → Wf) (f : Wf) (_ : ∀ l, Test (c l)) (h : ∀ l, Test (d l)) (_ : Test f) :
      ∫ x, (ψ x*pd (fun _ => unit k) φ x+∑ i, ∑ l, c l x*pd (unitOf i l) φ x+6*(f x*φ x)-(∑ i, ∑ l, pd (unitOf i l) (d l) x)/2) =
      -(∫ x, φ x*pd (fun _ => unit k) ψ x)+(∑ i, ∑ l, ∫ x, c l x*pd (unitOf i l) φ x)+6*∫ x, f x*φ x := by
    jsplit; rw [by_parts a.trial.tempered b.trial]; /-> ⊢ (((-∫ (x : Config 12), pd (fun x => unit k) ψ x * φ x) + ∑ x, ∑ i, ∫ (a : Config 12), c i a * pd (unitOf x i) φ a) + 6 * ∫ (a : Config 12), f a * φ a) - (∑ x, ∑ i, ∫ (a : Config 12), pd (unitOf x i) (d i) a) / 2 = … + 6 * ∫ (a : Config 12), f a * φ a -/ simp [integral_pd (h _).trial, mul_comm (φ _)]
  simp only [P] at C; rw [G c _ _ Tc Td Tl] at C
  --> C : … = ((-∫ (x : Config 12), φ x * pd (fun x => unit k) ψ x) + ∑ i, ∑ l, ∫ (x : Config 12), c l x * pd (unitOf i l) φ x) + 6 * ∫ (x : Config 12), lF t k x * ψ x * φ x
  have Q : qe E (fun x => Fk t k x*ψ x) φ = (qe E' φ fun x => Fk t k x*ψ x)+(E'-E)*∫ x, Fk t k x*ψ x*φ x := by rw [qe_c E']; unfold qe; /-> ⊢ form MM (fun x => Fk t k x * ψ x) φ - E * ∫ (x : Config 12), (fun x => Fk t k x * ψ x) x * φ x = (form MM (fun x => Fk t k x * ψ x) φ - E' * ∫ (x : Config 12), (fun x => Fk t k x * ψ x) x * φ x) + … -/ ring
  have sq_i {f : Wf} (_ : Test f) : Integrable fun x => f x^2 := by fun_prop
  have r1 := mul_le_mul_of_nonneg_left (cs2 (Tf k) b) (sq_nonneg (E'-E))
  --> r1 : (E' - E) ^ 2 * (∫ (x : Config 12), Fk t k x * ψ x * φ x) ^ 2 ≤ (E' - E) ^ 2 * ((∫ (x : Config 12), (Fk t k x * ψ x) ^ 2) * ∫ (x : Config 12), φ x ^ 2)
  have r2 := cs2 Tl b
  --> r2 : (∫ (x : Config 12), lF t k x * ψ x * φ x) ^ 2 ≤ (∫ (x : Config 12), (lF t k x * ψ x) ^ 2) * ∫ (x : Config 12), φ x ^ 2
  have r2' : ∫ x, (lF t k x*ψ x)^2 ≤ ∫ x, 16*|t| *ψ x^2 := integral_mono (sq_i Tl) (by fun_prop) fun x => by dsimp only; rw [mul_pow]; gcongr; /-> x : Config 12  ⊢ lF t k x ^ 2 ≤ 16 * |t| -/ exact lF_le t hk x
  rw [integral_const_mul, N] at r2'; rw [N'] at r1 r2
  --> r1 : … ≤ (E' - E) ^ 2 * (… * 1)
  --> r2 : (∫ (x : Config 12), lF t k x * ψ x * φ x) ^ 2 ≤ (∫ (x : Config 12), (lF t k x * ψ x) ^ 2) * 1
  --> r2' : ∫ (x : Config 12), (lF t k x * ψ x) ^ 2 ≤ 16 * |t| * 1
  have r3 (i l) : (∫ x, c l x*pd (unitOf i l) φ x)^2 ≤ 4*|t| *((∫ x, (Fk t 0 x*ψ x)^2)+∫ x, (Fk t 1 x*ψ x)^2)*K := by
    refine (cs2 (Tc l) (b.pd _)).trans (mul_le_mul ?_ (le_trans (integral_mono (sq_i (b.pd _)) (ndn_i b) fun x => ?_) hK) (by positivity) (by positivity))
    --> ⊢ ∫ (x : Config 12), c l x ^ 2 ≤ …
    · rw [← integral_add (sq_i (Tf 0)) (sq_i (Tf 1)), ← integral_const_mul]
      --> ⊢ ∫ (x : Config 12), c l x ^ 2 ≤ ∫ (a : Config 12), 4 * |t| * ((Fk t 0 a * ψ a) ^ 2 + (Fk t 1 a * ψ a) ^ 2)
      refine integral_mono (sq_i (Tc l)) (((sq_i (Tf 0)).add (sq_i (Tf 1))).const_mul _) fun x => ?_
      --> x : Config 12  ⊢ c l x ^ 2 ≤ 4 * |t| * ((Fk t 0 x * ψ x) ^ 2 + (Fk t 1 x * ψ x) ^ 2)
      have := (single_le_sum (f:=fun l => (dF t k l x-if k=l then 1 else 0)^2) (fun _ _ => sq_nonneg _) (mem_univ l)).trans (dF_near t hk x)
      --> this : (dF t k l x - if k = l then 1 else 0) ^ 2 ≤ 4 * |t| * (Fk t 0 x ^ 2 + Fk t 1 x ^ 2)
      simp only [c]; /-> ⊢ ((dF t k l x - if k = l then 1 else 0) * ψ x) ^ 2 ≤ 4 * |t| * ((Fk t 0 x * ψ x) ^ 2 + (Fk t 1 x * ψ x) ^ 2) -/ linear_combination ψ x^2*this
    --> x : Config 12  ⊢ pd (unitOf i l) φ x ^ 2 ≤ ndn φ x
    · refine le_add_of_le_of_nonneg ?_ (sq_nonneg _)
      --> ⊢ pd (unitOf i l) φ x ^ 2 ≤ ∑ i, ∑ k, pd (unitOf i k) φ x ^ 2
      exact (single_le_sum (f:=fun l => pd (unitOf i l) φ x^2) (fun _ _ => sq_nonneg _) (mem_univ l)).trans (single_le_sum (f:=fun i => ∑ l, pd (unitOf i l) φ x^2) (fun _ _ => by positivity) (mem_univ i))
  have r4 := (sq_sum_le_card_mul_sum_sq (s:=univ) (f:=fun p : Fin 12 × Fin 3 => ∫ x, c p.2 x*pd (unitOf p.1 p.2) φ x)).trans (mul_le_mul_of_nonneg_left (sum_le_sum fun p _ => r3 p.1 p.2) (by positivity))
  --> r4 : (∑ i, ∫ (x : Config 12), c i.2 x * pd (unitOf i.1 i.2) φ x) ^ 2 ≤ ↑(#univ) * ∑ i, 4 * |t| * ((∫ (x : Config 12), (Fk t 0 x * ψ x) ^ 2) + ∫ (x : Config 12), (Fk t 1 x * ψ x) ^ 2) * K
  simp only [Fintype.sum_prod_type, sum_const, card_univ, Fintype.card_prod, Fintype.card_fin, nsmul_eq_mul] at r4; push_cast at r4
  --> r4 : (∑ x, ∑ x_1, ∫ (x_2 : Config 12), c x_1 x_2 * pd (unitOf x x_1) φ x_2) ^ 2 ≤ 36 * (36 * (… * K))
  have Z (p a b c d : ℝ) (h : p=b+c+d-a) : p^2 ≤ 5/4*a^2+15*(b^2+c^2+d^2) := by
    subst h; /-> ⊢ (b + c + d - a) ^ 2 ≤ 5 / 4 * a ^ 2 + 15 * (b ^ 2 + c ^ 2 + d ^ 2) -/ nlinarith only [sq_nonneg (a+4*(b+c+d)), sq_nonneg (b-c), sq_nonneg (b-d), sq_nonneg (c-d)]
  refine (Z _ ((E'-E)*∫ x, Fk t k x*ψ x*φ x) (qe E ψ (fun x => Fk t k x*φ x)-qe E' φ fun x => Fk t k x*ψ x) (∑ i, ∑ l, ∫ x, c l x*pd (unitOf i l) φ x) (6*∫ x, lF t k x*ψ x*φ x) (by linarith only [C,Q])).trans ?_
  --> ⊢ 5 / 4 * ((E' - E) * ∫ (x : Config 12), Fk t k x * ψ x * φ x) ^ 2 + 15 * (… + (∑ i, ∑ l, ∫ (x : Config 12), c l x * pd (unitOf i l) φ x) ^ 2 + (6 * ∫ (x : Config 12), lF t k x * ψ x * φ x) ^ 2) ≤ (5 / 4 * (E' - E) ^ 2 * ∫ (x : Config 12), (Fk t k x * ψ x) ^ 2) + 15 * (((qe E ψ fun x => Fk t k x * φ x) - qe E' φ fun x => Fk t k x * ψ x) ^ 2 + 576 * |t| + …)
  linarith only [r1,r2,r2',r4]
lemma pos_gap {ψ φ} (R : Regular after) (A : MinS before ψ) (B : MinS after φ) (w : before.groundEnergy<after.groundEnergy) {Q} (hQ : 16*(after.groundEnergy-before.groundEnergy)<Q) :
    ∀ᶠ n in atTop, QQ (ψ n) (φ n) ≤ Q := by
  obtain ⟨K,hK⟩ := B.eb.b
  --> K : ℝ;  hK : ∀ (n : ℕ), ∫ (x : Config 12), ndn (φ n) x ≤ K
  have K0 : 0 ≤ K := le_trans (by unfold ndn; positivity) (hK 0)
  obtain ⟨ω,hω⟩ : ∃ ω, after.groundEnergy-before.groundEnergy=ω := ⟨_, rfl⟩
  have w0 : 0<ω := by linarith
  let f := fun t e : ℝ => 5/4*ω^2*(6.4/ω)+15*(e^2+576*|t|+1296*(4*|t| *(6.4/ω+6.4/ω)*K))
  have f0 : f 0 0<Q/2 := by
    have : 5/4*ω^2*(6.4/ω)=8*ω := by field_simp; /-> ⊢ 5 * 6.4 = 4 * 8 -/ norm_num
    simp [f]; /-> ⊢ 5 / 4 * ω ^ 2 * (6.4 / ω) < Q / 2 -/ linarith
  obtain ⟨t,t0,ht⟩ := (((by fun_prop : Continuous fun t => f t 0).tendsto 0).eventually_lt_const f0).exists_gt
  --> t : ℝ;  t0 : 0 < t;  ht : f t 0 < Q / 2
  have a (n) := (A.st n).2.2.1; have b (n) := (B.st n).2.2.1
  --> a : ∀ (n : ℕ), before.Allowed (ψ n);  b : ∀ (n : ℕ), after.Allowed (φ n)
  have al {k} (hk : k≠2) (n) : after.Allowed fun x => Fk t k x*ψ n x :=
    have p := PS.mul ⟨(a n).1,(a n).2.1⟩ (F_p t k)
    ⟨p.1, p.2, fun θ x => by
      --> k : Fin 3;  hk : k ≠ 2;  n : ℕ;  p : PS fun x => Fk t k x * ψ n x;  θ : ℝ;  x : Fin 12 → Space
      --> ⊢ (fun x => Fk t k x * ψ n x) (rotateAboutZ θ ∘ x) + (fun x => Fk t k x * ψ n x) (rotateAboutZ (-θ) ∘ x) = 2 * Real.cos (↑1 * θ) * (fun x => Fk t k x * ψ n x) x
      have i (θ) : ψ n (rotateAboutZ θ ∘ x)=ψ n x := ax_0 (A.eb.t n) (a n).2.2.1 θ x
      simp only [i]; /-> ⊢ Fk t k (rotateAboutZ θ ∘ x) * ψ n x + Fk t k (rotateAboutZ (-θ) ∘ x) * ψ n x = 2 * Real.cos (↑1 * θ) * (Fk t k x * ψ n x) -/ linear_combination ψ n x*F_ax t hk θ x⟩
  have m {k} (hk : k≠2) : ∀ᶠ n in atTop, ∫ x, (Fk t k x*ψ n x)^2 ≤ 6.4/ω := by
    have e := A.eb.mul (F_mu t0 hk)
    --> e : EB fun n x => Fk t k x * ψ n x
    filter_upwards [(null_prod A (e.mul (F_mu t0 hk)) (fun n => PS.mul ⟨(al hk n).1,(al hk n).2.1⟩ (F_p t k)) (F_ax t hk) fun n => (al hk n).2.2).eventually_lt_const (by norm_num : (0:ℝ)<0.4)] with n h
    --> n : ℕ;  h : (qe before.groundEnergy (ψ n) fun x => Fk t k x * (Fk t k x * ψ n x)) < 0.4
    have p : 0 ≤ qe after.groundEnergy _ _ := qe_nn R (e.t n) (al hk n)
    --> p : 0 ≤ qe after.groundEnergy (fun x => Fk t k x * ψ n x) fun x => Fk t k x * ψ n x
    have q := trk t hk (A.eb.t n) (A.st n).2.2.2 before.groundEnergy
    --> q : (qe before.groundEnergy (fun x => Fk t k x * ψ n x) fun x => Fk t k x * ψ n x) ≤ 6 + qe before.groundEnergy (ψ n) fun x => Fk t k x * (Fk t k x * ψ n x)
    rw [qe_s] at p q; rw [le_div_iff₀ w0, ← hω]; /-> p : 0 ≤ (MM.energy fun x => Fk t k x * ψ n x) - after.groundEnergy * ∫ (x : Config 12), (Fk t k x * ψ n x) ^ 2;  q : (MM.energy fun x => Fk t k x * ψ n x) - before.groundEnergy * ∫ (x : Config 12), (Fk t k x * ψ n x) ^ 2 ≤ …  ⊢ (∫ (x : Config 12), (Fk t k x * ψ n x) ^ 2) * (after.groundEnergy - before.groundEnergy) ≤ 6.4 -/ linarith
  have P {k : Fin 3} (hk : k≠2) : ∀ᶠ n in atTop, (∫ x, φ n x*pd (fun _ => unit k) (ψ n) x)^2 ≤ Q/2 := by
    have L := (null_prod A (B.eb.mul (F_mu t0 hk)) (fun n => PS.mul ⟨(b n).1,(b n).2.1⟩ (F_p t k)) (F_ax t hk) fun n => (b n).2.2).sub (B.null _ (A.eb.mul (F_mu t0 hk)) (al hk))
    --> L : Tendsto (fun x => (qe before.groundEnergy (ψ x) fun x_1 => Fk t k x_1 * φ x x_1) - qe after.groundEnergy (φ x) fun x_1 => Fk t k x_1 * ψ x x_1) atTop (𝓝 (0 - 0))
    rw [sub_self] at L
    --> L : Tendsto … atTop (𝓝 0)
    filter_upwards [m hk, m (k:=0) (by decide), m (k:=1) (by decide), L.eventually (((by fun_prop : Continuous fun e => f t e).tendsto 0).eventually_lt_const ht)] with n p q r s
    --> n : ℕ;  p : ∫ (x : Config 12), (Fk t k x * ψ n x) ^ 2 ≤ 6.4 / ω
    --> q : ∫ (x : Config 12), (Fk t 0 x * ψ n x) ^ 2 ≤ 6.4 / ω
    --> r : ∫ (x : Config 12), (Fk t 1 x * ψ n x) ^ 2 ≤ 6.4 / ω
    --> s : f t ((qe before.groundEnergy (ψ n) fun x => Fk t k x * φ n x) - qe after.groundEnergy (φ n) fun x => Fk t k x * ψ n x) < Q / 2
    refine (pk_le t hk (A.eb.t n) (B.eb.t n) (A.st n).2.2.2 (B.st n).2.2.2 (hK n) before.groundEnergy after.groundEnergy).trans (le_trans ?_ s.le)
    simp only [hω, f]; gcongr
  --> P : ∀ {k : Fin 3}, k ≠ 2 → ∀ᶠ (n : ℕ) in atTop, (∫ (x : Config 12), φ n x * pd (fun x => unit k) (ψ n) x) ^ 2 ≤ Q / 2
  filter_upwards [P (k:=0) (by decide), P (k:=1) (by decide)] with n p q
  --> n : ℕ;  p : (∫ (x : Config 12), φ n x * pd (fun x => unit 0) (ψ n) x) ^ 2 ≤ Q / 2
  --> q : (∫ (x : Config 12), φ n x * pd (fun x => unit 1) (ψ n) x) ^ 2 ≤ Q / 2
  rw [QQ, Fin.sum_univ_three, pz0 (A.eb.t n) (a n).2.2.1 (b n).2.2]; /-> ⊢ (∫ (x : Config 12), φ n x * pd (fun x => unit 0) (ψ n) x) ^ 2 + (∫ (x : Config 12), φ n x * pd (fun x => unit 1) (ψ n) x) ^ 2 + 0 ^ 2 ≤ Q -/ linarith
lemma final {L Q Q' U V : ℝ} (h : AtLeast MM L) (a : Regular before ∧ before.groundEnergy ≤ U) (b : Regular after ∧ after.groundEnergy ≤ V)
    (h1 : 24*(U-L)<Q) (h2 : 16*(V-L)<Q) (h3 : Q<Q') : Claim 0 ∧ ¬Claim Q' := by
  obtain ⟨ψ,A⟩ : ∃ ψ, MinS before ψ := mins a.1
  obtain ⟨φ,B⟩ : ∃ ψ, MinS after ψ := mins b.1
  have l : L ≤ before.groundEnergy := a.1.le_groundEnergy_iff.2 fun u T p => h u T p.1
  have E : ∀ᶠ n in atTop, QQ (ψ n) (φ n) ≤ Q := by
    rcases lt_or_ge before.groundEnergy after.groundEnergy with w|w
    --> w : before.groundEnergy < after.groundEnergy
    · exact pos_gap b.1 A B w (by linarith [b.2])
    --> w : after.groundEnergy ≤ before.groundEnergy
    filter_upwards [(A.lim.add B.lim).eventually_lt_const (u:=Q/12+2*L) (by linarith [a.2])] with n k
    --> n : ℕ;  k : before.energy (ψ n) + after.energy (φ n) < Q / 12 + 2 * L
    linarith [galQ h (A.st n) (B.st n) 1]
  refine claims (fun ε e => ?_) h3
  --> ε : ℝ;  e : ε > 0
  --> ⊢ ∃ ψ φ, before.IsState ψ ∧ after.IsState φ ∧ before.energy ψ ≤ before.groundEnergy + ε ∧ after.energy φ ≤ after.groundEnergy + ε ∧ QQ ψ φ ≤ Q
  obtain ⟨n,p,q,r⟩ := (E.and ((A.lim.eventually_lt_const (lt_add_of_pos_right _ e)).and (B.lim.eventually_lt_const (lt_add_of_pos_right _ e)))).exists
  --> n : ℕ;  p : QQ (ψ n) (φ n) ≤ Q;  q : before.energy (ψ n) < before.groundEnergy + ε
  --> r : after.energy (φ n) < after.groundEnergy + ε
  exact ⟨_, _, A.st n, B.st n, q.le, r.le, p⟩
end X
end
end

-- Module Main
def Main.Facts : Prop :=
  (((((24 : ℝ) * (((Numerics.«ENN» + (Numerics.«UE» (0 : ℕ)))) - (Numerics.«LL»)))) < (13.37693453 : ℝ)) ∧ ((((16 : ℝ) * ((Numerics.«ENN» + (Numerics.«UE» (1 : ℕ))) - Numerics.«LL»))) < (13.37693453 : ℝ))) ∧
  True
theorem Facts.GA (h : _root_.Facts) : GA.Facts :=
  ⟨h.1, trivial⟩
theorem Facts.OI (h : _root_.Facts) : OI.Facts :=
  ⟨h.2.1, h.2.2.1, h.2.2.2.1, h.2.2.2.2.1, trivial⟩
theorem Facts.CT (h : _root_.Facts) : CT.Facts :=
  ⟨h.2.2.2.2.2.1, h.2.2.2.2.2.2.1, h.2.2.2.2.2.2.2.1, h.2.2.2.2.2.2.2.2.1, trivial⟩
theorem Facts.OB (h : _root_.Facts) : OB.Facts := …  -- left out, as it's much like another proof
theorem Facts.MOL (h : _root_.Facts) : MOL.Facts :=
  ⟨h.2.2.2.2.2.2.2.2.2.2.2.2.2.1, trivial⟩
theorem Facts.SD (h : _root_.Facts) : SD.Facts :=
  ⟨h.2.2.2.2.2.2.2.2.2.2.2.2.2.2.1, h.2.2.2.2.2.2.2.2.2.2.2.2.2.2.2.1, h.2.2.2.2.2.2.2.2.2.2.2.2.2.2.2.2.1, h.2.2.2.2.2.2.2.2.2.2.2.2.2.2.2.2.2.1, h.2.2.2.2.2.2.2.2.2.2.2.2.2.2.2.2.2.2.1, h.2.2.2.2.2.2.2.2.2.2.2.2.2.2.2.2.2.2.2.1, h.2.2.2.2.2.2.2.2.2.2.2.2.2.2.2.2.2.2.2.2.1, trivial⟩
theorem Facts.LB (h : _root_.Facts) : LB.Facts :=
  ⟨h.2.2.2.2.2.2.2.2.2.2.2.2.2.2.2.2.2.2.2.2.2.1, h.2.2.2.2.2.2.2.2.2.2.2.2.2.2.2.2.2.2.2.2.2.2.1, h.2.2.2.2.2.2.2.2.2.2.2.2.2.2.2.2.2.2.2.2.2.2.2.1, trivial⟩
theorem Facts.UO (h : _root_.Facts) : UO.Facts := …  -- left out, as it's much like another proof
theorem Facts.MOU (h : _root_.Facts) : MOU.Facts :=
  ⟨h.2.2.2.2.2.2.2.2.2.2.2.2.2.2.2.2.2.2.2.2.2.2.2.2.2.2.2.1, trivial⟩
theorem Facts.UB (h : _root_.Facts) : UB.Facts :=
  ⟨h.2.2.2.2.2.2.2.2.2.2.2.2.2.2.2.2.2.2.2.2.2.2.2.2.2.2.2.2.1, trivial⟩
theorem Facts.Main (h : _root_.Facts) : Main.Facts :=
  ⟨h.2.2.2.2.2.2.2.2.2.2.2.2.2.2.2.2.2.2.2.2.2.2.2.2.2.2.2.2.2.1, trivial⟩
section
open QM Numerics X in
theorem X.lower (h : Facts) : AtLeast MM LL :=
  (regular_molecule 12 6 nuclei).le_groundEnergy_iff.1 ((regular_molecule 12 6 nuclei).le_groundEnergy_iff_states.2 fun _ a =>
    lower1 h.GA h.OI h.CT h.OB h.MOL h.SD h.LB ⟨a.1,a.2.1⟩ a.2.2.1 a.2.2.2)
open QM Numerics X in
theorem X.upper (h : Facts) {s} (hs : s<2) : (0<∫ x, Wv s x^2) ∧ MM.energy (Wv s) ≤ (ENN+UE s)*∫ x, Wv s x^2 := by
  rw [Wv_n h.UO hs, ← form_self]
  --> ⊢ 0 < gT s 12 12 ∧ form MM (Wv s) (Wv s) ≤ (ENN + UE s) * gT s 12 12
  refine ⟨h.UB.1 s hs, (Wv_e h.GA h.UO h.MOU h.UB hs ?_).le⟩
  --> ⊢ Elements (form MM) ENN (form₁ vn) fun ρ σ => ∫ (y : Space) (z : Space), ρ y * σ z / ‖y - z‖
  unfold vn
  --> ⊢ Elements (form MM) ENN (form₁ fun y => -∑ a ∈ Finset.range 5, Zn a * (1 / ‖y - ax (Rz a)‖)) …
  simpa only [enn, nuc_sum, mul_one_div] using elements_molecule 12 6 nuclei
open X in
theorem main : Facts → Claim (0) ∧ ¬Claim (13.37693454) := fun h =>
  final (lower h)
    (reg_b (Wv_t 0) ⟨Wv_p 0, Wv_s 0, fun θ x => by simp [Wv0 h.UO (rot_h _) fun _ => rfl, two_mul],
      fun x => by rw [Wv0 h.UO (by simp) (by simp), one_mul]⟩ (upper h two_pos).1 (upper h two_pos).2)
    (reg_a (Wv_t 1) ⟨Wv_p 1, Wv_s 1, Wv1 h.UO⟩ (upper h one_lt_two).1 (upper h one_lt_two).2) h.Main.1.1 h.Main.1.2 (by norm_num)
end
```
